# Rate-distortion function of a binary Markov source: bounds proved in Lean

## Problem

A source emits bits. The first is uniform, and each later one differs from the one before with probability 1/25, independently. The number is the rate-distortion function at Hamming distortion 1/16: the limit, per source bit, of the least mutual information in bits between a block of the source and a reproduction that is wrong in at most a sixteenth of its places on average.

## Result

The exact value is between 0.083992756158 and 0.08399275692. The gap is 9.1e-9 of its size. This result is probabilistic: some of the numerical facts use random numbers, and the proof shows that the chance of a false bound passing is at most 10⁻⁹.

## The claim in Lean 4

```lean
import Mathlib

namespace Problem

noncomputable section

abbrev Word (n : ℕ) := Fin (n + 1) → Bool

def source {n : ℕ} (x : Word n) : ℝ :=
  1 / 2 * ∏ i : Fin n, if x i.castSucc = x i.succ then 24 / 25 else 1 / 25

/-- `W x y` is the probability that `x` is reproduced as `y`. -/
def Faithful (n : ℕ) (W : Word n → Word n → ℝ) : Prop :=
  (∀ x, W x ∈ stdSimplex ℝ (Word n)) ∧
    ∑ x, ∑ y, source x * W x y * (hammingDist x y : ℝ) ≤ ((n : ℝ) + 1) / 16

def information (n : ℕ) (W : Word n → Word n → ℝ) : ℝ :=
  ∑ x, ∑ y, source x * W x y * Real.logb 2 (W x y / ∑ x', source x' * W x' y)

def blockRate (n : ℕ) : ℝ := sInf (information n '' {W | Faithful n W})

end

end Problem

noncomputable def value : ℝ :=
  Filter.limsup (fun n : ℕ => Problem.blockRate n / ((n : ℝ) + 1)) Filter.atTop

def Lower (b : ℝ) : Prop := b ≤ value

def Upper (b : ℝ) : Prop := value ≤ b
```

## Numerical facts for the lower bound

The proof assumes some finite numerical facts, as the proposition `Facts`, with their definitions in the namespace `Numerics`. They were checked in ball arithmetic by a generated program, which isn't shown.

Some assertions are random. `Passes d` says that those hold for a draw `d` of independent uniform numbers, whose law is `Chance.law`. Of them, `Facts` says only that they hold with probability above 10⁻⁹.

## Proof for the lower bound

Comments that start with `-->` or `/->` are Lean's own output: what is new in the first goal and its hypotheses before the next tactic, apart from very long entries. In them, … is a subterm that hasn't changed since that goal or hypothesis was last shown.

```lean
section -- L.Facts


section
variable [H : Fact Facts]
def fSize := H.out.1
def fWord := H.out.2.1
def fAge := H.out.2.2.1
def fQU := H.out.2.2.2.1
def fP := H.out.2.2.2.2.1
def fR := H.out.2.2.2.2.2.1
def fC := H.out.2.2.2.2.2.2.1
def fPsd := H.out.2.2.2.2.2.2.2.1
def fNode := H.out.2.2.2.2.2.2.2.2.1
def fPN := H.out.2.2.2.2.2.2.2.2.2.1
def fMix := H.out.2.2.2.2.2.2.2.2.2.2.1
def fBase := H.out.2.2.2.2.2.2.2.2.2.2.2.1
def fMerge := H.out.2.2.2.2.2.2.2.2.2.2.2.2.1
def fRng := H.out.2.2.2.2.2.2.2.2.2.2.2.2.2.1
def fInit := H.out.2.2.2.2.2.2.2.2.2.2.2.2.2.2.1
def fHead := H.out.2.2.2.2.2.2.2.2.2.2.2.2.2.2.2.1
def fBell := H.out.2.2.2.2.2.2.2.2.2.2.2.2.2.2.2.2.1
def fCst := H.out.2.2.2.2.2.2.2.2.2.2.2.2.2.2.2.2.2.1
def fTau := H.out.2.2.2.2.2.2.2.2.2.2.2.2.2.2.2.2.2.2.1
def fBound := H.out.2.2.2.2.2.2.2.2.2.2.2.2.2.2.2.2.2.2.2.1
def fLuck := H.out.2.2.2.2.2.2.2.2.2.2.2.2.2.2.2.2.2.2.2.2.1
end

end

section -- L.Dot


/-! Generated by opt/mkdot.py. -/
noncomputable def dotN (f : ℕ → ℕ) («row» : ℕ) («at» : ℕ) : ℕ := (let «get557» («ix» : ℕ) : ℕ := (let «vx» : ℕ := (Numerics.«wp» «ix»); let «tag» : ℕ := (if («ix» = (18446744073709551615 : ℕ)) then (Numerics.«same» (557 : ℕ)) else (0 : ℕ)); (if ((«ix» = (18446744073709551615 : ℕ)) ∧ … (the rest restates the numerics in Lean)
noncomputable def dotW (f : ℕ → ℕ) («row» : ℕ) («at» : ℕ) : ℕ := (let «wr» : ℕ := (Numerics.«wp» «row»); let «nl» : ℕ := (Numerics.«ln» «row»); let «two» («ii» : ℕ) : ℕ := (let «get23» («ix» : ℕ) : ℕ := (let «vx» : ℕ := (Numerics.«wv» «ix»); let «tag» : ℕ := (if («ix» = (18446744073709551615 : ℕ)) … (the rest restates the numerics in Lean)
noncomputable def normV (r n u : ℕ) (f : ℕ → ℕ) := Numerics.norm2 r n u (f 0) (f 1) (f 2) (f 3) (f 4) (f 5) (f 6) (f 7) (f 8) (f 9) (f 10) (f 11) (f 12) (f 13) (f 14) (f 15) (f 16) (f 17) (f 18) (f 19) (f 20) (f 21) (f 22) (f 23) (f 24) (f 25) (f 26) (f 27) (f 28) (f 29) (f 30) (f 31) (f 32) (f 33) (f 34) (f 35) (f 36) (f 37) (f 38) (f 39) (f 40) (f 41) (f 42) (f 43) (f 44) (f 45) (f 46) (f 47) (f 48) (f 49) (f 50) (f 51) (f 52) (f 53) (f 54) (f 55) (f 56) (f 57) (f 58) (f 59) (f 60) (f 61) (f 62) (f 63) (f 64) (f 65) (f 66) (f 67) (f 68) (f 69) (f 70) (f 71) (f 72) (f 73) (f 74) (f 75) (f 76) (f 77) (f 78) (f 79) (f 80) (f 81) (f 82) (f 83)

end

section -- C.Word


/-! Words, the source, and the variational bounds on information. -/
noncomputable section
open Problem Real Finset

theorem sum_word_zero (F : Word 0 → ℝ) : ∑ x, F x = ∑ a : Bool, F fun _ => a :=
  ((Equiv.funUnique (Fin 1) Bool).symm.sum_comp F).symm

theorem sum_word_succ {n : ℕ} (F : Word (n + 1) → ℝ) : ∑ x, F x = ∑ x : Word n, ∑ a : Bool, F (Fin.cons a x) := by
  rw [← (Fin.consEquiv fun _ => Bool).sum_comp F, Fintype.sum_prod_type_right]; /-> ⊢ ∑ y, ∑ x, F ((Fin.consEquiv fun x => Bool) (x, y)) = ∑ x, ∑ a, F (Fin.cons a x) -/ rfl

theorem source_cons {n : ℕ} (a : Bool) (x : Word n) :
    source (Fin.cons a x : Word (n + 1)) = (if a = x 0 then 24 / 25 else 1 / 25) * source x := by
  unfold source
  --> ⊢ (1 / 2 * ∏ i, if Fin.cons a x i.castSucc = Fin.cons a x i.succ then 24 / 25 else 1 / 25) = … * (1 / 2 * ∏ i, if x i.castSucc = x i.succ then 24 / 25 else 1 / 25)
  rw [Fin.prod_univ_succ, mul_left_comm]; /-> ⊢ (if Fin.cons a x (Fin.castSucc 0) = Fin.cons a x (Fin.succ 0) then 24 / 25 else 1 / 25) * (1 / 2 * ∏ i, if Fin.cons a x i.succ.castSucc = Fin.cons a x i.succ.succ then 24 / 25 else 1 / 25) = … -/ rfl

theorem dist_sum {n : ℕ} (x y : Word n) : hammingDist x y = ∑ i, if x i = y i then 0 else 1 := by
  rw [hammingDist, card_filter]; /-> ⊢ (∑ i, if x i ≠ y i then 1 else 0) = ∑ i, if x i = y i then 0 else 1 -/ simp only [ite_not]

theorem dist_cons {n : ℕ} (a b : Bool) (x y : Word n) :
    hammingDist (Fin.cons a x : Word (n + 1)) (Fin.cons b y) = (if a = b then 0 else 1) + hammingDist x y := by
  rw [dist_sum, dist_sum, Fin.sum_univ_succ]; /-> ⊢ ((if Fin.cons a x 0 = Fin.cons b y 0 then 0 else 1) + ∑ i, if Fin.cons a x i.succ = Fin.cons b y i.succ then 0 else 1) = (if a = b then 0 else 1) + ∑ i, if x i = y i then 0 else 1 -/ rfl

theorem source_pos {n : ℕ} (x : Word n) : 0 < source x := by
  unfold source; positivity

theorem sum_source (n : ℕ) : ∑ x : Word n, source x = 1 := by
  induction n with
  | zero => simp [source]
  | succ n ih =>
    rw [sum_word_succ, ← ih]
    refine sum_congr rfl fun x _ => ?_
    cases h : x 0 <;> simp [source_cons, h] <;> ring

theorem mul_log_div_ge {a b : ℝ} (a0 : 0 ≤ a) (b0 : 0 ≤ b) (h : 0 < a → 0 < b) : a - b ≤ a * log (a / b) := by
  rcases a0.eq_or_lt with rfl | p
  --> a0 : 0 ≤ 0;  h : 0 < 0 → 0 < b  ⊢ 0 - b ≤ 0 * log (0 / b)
  · simpa
  --> p : 0 < a
  · have := h p
    --> this : 0 < b
    grw [← one_sub_inv_le_log_of_pos (by positivity)]; field_simp; /-> ⊢ a - b ≤ a - b -/ simp

variable {n : ℕ} {W : Word n → Word n → ℝ}

def marg (W : Word n → Word n → ℝ) (y : Word n) : ℝ := ∑ x, source x * W x y

theorem marg_mem (h : ∀ x, W x ∈ stdSimplex ℝ (Word n)) : marg W ∈ stdSimplex ℝ (Word n) :=
  ⟨fun y => sum_nonneg fun x _ => mul_nonneg (source_pos x).le ((h x).1 y), by
    --> ⊢ ∑ x, marg W x = 1
    unfold marg; rw [sum_comm]; /-> ⊢ ∑ y, ∑ x, source y * W y x = 1 -/ simp [← mul_sum, (h _).2, sum_source]⟩

theorem marg_pos (h : ∀ x, W x ∈ stdSimplex ℝ (Word n)) {x y} (p : 0 < W x y) : 0 < marg W y :=
  sum_pos' (fun x _ => mul_nonneg (source_pos x).le ((h x).1 y)) ⟨x, mem_univ _, mul_pos (source_pos x) p⟩

theorem info_eq : information n W * log 2 = ∑ x, source x * ∑ y, W x y * log (W x y / marg W y) := by
  simp only [information, sum_mul, mul_sum, logb, marg]
  --> ⊢ ∑ x, ∑ i, source x * W x i * (log (W x i / ∑ x', source x' * W x' i) / log 2) * log 2 = ∑ x, ∑ i, source x * (W x i * log (W x i / ∑ x, source x * W x i))
  congr! 2; /-> x✝¹ : Word n;  a✝¹ : x✝¹ ∈ univ;  x✝ : Word n;  a✝ : x✝ ∈ univ  ⊢ source x✝¹ * W x✝¹ x✝ * (log (W x✝¹ x✝ / ∑ x', source x' * W x' x✝) / log 2) * log 2 = source x✝¹ * (W x✝¹ x✝ * log (W x✝¹ x✝ / ∑ x, source x * W x x✝)) -/ field_simp

theorem info_nonneg (h : ∀ x, W x ∈ stdSimplex ℝ (Word n)) : 0 ≤ information n W := by
  refine nonneg_of_mul_nonneg_left ?_ (log_pos one_lt_two)
  rw [info_eq]
  refine sum_nonneg fun x _ => mul_nonneg (source_pos x).le
    (le_trans ?_ (sum_le_sum fun y _ => mul_log_div_ge ((h x).1 y) ((marg_mem h).1 y) (marg_pos h)))
  simp [(h x).2, (marg_mem h).2]

theorem info_le (h : ∀ x, W x ∈ stdSimplex ℝ (Word n)) {Q} (hQ : Q ∈ stdSimplex ℝ (Word n))
    (L : Word n → Word n → ℝ) (e : ∀ x y, W x y ≤ Q y * exp (L x y)) :
    information n W * log 2 ≤ ∑ x, source x * ∑ y, W x y * L x y := by
  have a (x y) : W x y * log (W x y / marg W y) ≤ W x y * L x y + W x y * (Q y / marg W y - 1) := by
    rcases ((h x).1 y).eq_or_lt with p | p
    --> p : 0 = W x y
    · simp [← p]
    --> p : 0 < W x y
    have m := marg_pos h p
    --> m : 0 < marg W y
    rw [← mul_add]; gcongr
    --> ⊢ log (W x y / marg W y) ≤ L x y + (Q y / marg W y - 1)
    grw [log_le_iff_le_exp (by positivity), exp_add, ← add_one_le_exp (_ - 1), e]
    --> ⊢ Q y * rexp (L x y) / marg W y ≤ rexp (L x y) * (Q y / marg W y - 1 + 1)
    linear_combination
  have b : ∑ x, source x * ∑ y, W x y * (Q y / marg W y - 1) ≤ ∑ y, (Q y - marg W y) := by
    simp only [mul_sum, ← mul_assoc]; rw [sum_comm]
    --> ⊢ ∑ y, ∑ x, source x * W x y * (Q y / marg W y - 1) ≤ ∑ y, (Q y - marg W y)
    refine sum_le_sum fun y _ => ?_
    --> y : Word n;  x✝ : y ∈ univ  ⊢ ∑ x, source x * W x y * (Q y / marg W y - 1) ≤ Q y - marg W y
    rw [← sum_mul, ← marg]
    --> ⊢ marg W y * (Q y / marg W y - 1) ≤ Q y - marg W y
    by_cases z : marg W y = 0
    --> z : marg W y = 0
    · simp [z, hQ.1]
    --> z : ¬marg W y = 0
    · field_simp; /-> ⊢ Q y - marg W y ≤ Q y - marg W y -/ rfl
  rw [sum_sub_distrib, hQ.2, (marg_mem h).2] at b
  --> b : ∑ x, source x * ∑ y, W x y * (Q y / marg W y - 1) ≤ 1 - 1
  rw [info_eq]
  --> ⊢ ∑ x, source x * ∑ y, W x y * log (W x y / marg W y) ≤ ∑ x, source x * ∑ y, W x y * L x y
  refine (sum_le_sum fun x _ => mul_le_mul_of_nonneg_left (sum_le_sum fun y _ => a x y) (source_pos x).le).trans ?_
  --> ⊢ ∑ i, source i * ∑ i_1, (W i i_1 * L i i_1 + W i i_1 * (Q i_1 / marg W i_1 - 1)) ≤ ∑ x, source x * ∑ y, W x y * L x y
  simp only [sum_add_distrib, mul_add]; /-> ⊢ ∑ x, source x * ∑ x_1, W x x_1 * L x x_1 + ∑ x, source x * ∑ x_1, W x x_1 * (Q x_1 / marg W x_1 - 1) ≤ ∑ x, source x * ∑ x_1, W x x_1 * L x x_1 -/ linarith

theorem blockRate_nonneg (n : ℕ) : 0 ≤ blockRate n :=
  Real.sInf_nonneg (by rintro _ ⟨W, h, rfl⟩; exact info_nonneg h.1)

theorem blockRate_le (h : Faithful n W) : blockRate n ≤ information n W :=
  csInf_le ⟨0, by rintro _ ⟨W, h, rfl⟩; exact info_nonneg h.1⟩ ⟨W, h, rfl⟩

end

end

section -- L.Info


/-! The rate is bounded below by minus the expected logarithm of a partition function. -/
noncomputable section
open Problem Real Finset Filter

def tilt (β : ℝ) (c : Bool) : ℝ := if c then β else 1
def Mass {n} (Q : Word n → ℝ) : Prop := (∀ y, 0 ≤ Q y) ∧ ∃ y, 0 < Q y

def push (β : ℝ) {n} (t : Bool) (Q : Word (n + 1) → ℝ) (y : Word n) : ℝ :=
  (∑ b, Q (Fin.cons b y)) * tilt β (t ^^ y 0)

/-- The expected logarithm of the partition function, given that the source starts with `s`. -/
def Phi (β : ℝ) : (n : ℕ) → Bool → (Word n → ℝ) → ℝ
  | 0, _, Q => log (∑ y, Q y)
  | n + 1, s, Q => 24 / 25 * Phi β n s (push β s Q) + 1 / 25 * Phi β n (!s) (push β (!s) Q)

variable {β : ℝ} {n : ℕ}

theorem tilt_pos (h : 0 < β) (c) : 0 < tilt β c := by unfold tilt; positivity

theorem Mass.sum_pos {Q : Word n → ℝ} (h : Mass Q) : 0 < ∑ y, Q y :=
  sum_pos' (fun y _ => h.1 y) (by simpa using h.2)

theorem Mass.mul {Q f : Word n → ℝ} (h : Mass Q) (p : ∀ y, 0 < f y) : Mass fun y => Q y * f y :=
  ⟨fun y => mul_nonneg (h.1 y) (p y).le, h.2.imp fun y q => mul_pos q (p y)⟩

theorem Mass.push {Q : Word (n + 1) → ℝ} (h : Mass Q) (p : 0 < β) (t) : Mass (push β t Q) := by
  obtain ⟨y, q⟩ := h.2
  --> y : Word (n + 1);  q : 0 < Q y
  exact .mul ⟨fun y => sum_nonneg fun _ _ => h.1 _, Fin.tail y, sum_pos' (fun _ _ => h.1 _) ⟨y 0, by simpa⟩⟩
    fun _ => tilt_pos p _

theorem Phi_eq (Q : Word n → ℝ) (g : Bool → ℝ) : ∑ x, source x * g (x 0) * log (∑ y, Q y * β ^ hammingDist x y) =
    ∑ s, g s / 2 * Phi β n s fun y => Q y * tilt β (s ^^ y 0) := by
  have e (s b : Bool) : β ^ (if s = b then 0 else 1) = tilt β (s ^^ b) := by cases s <;> cases b <;> simp [tilt]
  induction n generalizing g with
  | zero =>
    --> Q : Word 0 → ℝ  ⊢ … = ∑ s, g s / 2 * Phi β 0 s fun y => Q y * tilt β (s ^^ y 0)
    simp only [Phi, sum_word_zero, dist_sum, Nat.reduceAdd, Fin.sum_univ_one, e, source, Fin.prod_univ_zero]
    --> ⊢ ∑ x, 1 / 2 * 1 * g x * log (∑ x_1, (Q fun x => x_1) * tilt β (x ^^ x_1)) = ∑ x, g x / 2 * log (∑ x_1, (Q fun x => x_1) * tilt β (x ^^ x_1))
    congr! 2; /-> x✝ : Bool;  a✝ : x✝ ∈ univ  ⊢ 1 / 2 * 1 * g x✝ = g x✝ / 2 -/ ring
  | succ n ih =>
    --> ih : ∀ (Q : Word n → ℝ) (g : Bool → ℝ), ∑ x, source x * g (x 0) * log (∑ y, Q y * β ^ hammingDist x y) = ∑ s, g s / 2 * Phi β n s fun y => Q y * tilt β (s ^^ y 0)
    --> Q : Word (n + 1) → ℝ  ⊢ … = ∑ s, g s / 2 * Phi β (n + 1) s fun y => Q y * tilt β (s ^^ y 0)
    rw [sum_word_succ, sum_comm]
    --> ⊢ ∑ y, ∑ x, source (Fin.cons y x) * g (Fin.cons y x 0) * log (∑ y_1, Q y_1 * β ^ hammingDist (Fin.cons y x) y_1) = …
    refine sum_congr rfl fun s _ => ?_
    --> s : Bool;  x✝ : s ∈ univ
    --> ⊢ ∑ x, source (Fin.cons s x) * g (Fin.cons s x 0) * log (∑ y, Q y * β ^ hammingDist (Fin.cons s x) y) = …
    convert ih (fun y => ∑ b, Q (Fin.cons b y) * tilt β (s ^^ b)) fun t => g s * if s = t then 24 / 25 else 1 / 25
      using 1
    --> ⊢ … = ∑ x, source x * (g s * if s = x 0 then 24 / 25 else 1 / 25) * log (∑ y, (∑ b, Q (Fin.cons b y) * tilt β (s ^^ b)) * β ^ hammingDist x y)
    · simp only [source_cons, sum_word_succ, dist_cons, pow_add, e, sum_mul, mul_assoc, Fin.cons_zero]
      --> ⊢ ∑ x, (if s = x 0 then 24 / 25 else 1 / 25) * (source x * (g s * log (∑ x_1, ∑ x_2, Q (Fin.cons x_2 x_1) * (tilt β (s ^^ x_2) * β ^ hammingDist x x_1)))) = ∑ x, source x * (g s * ((if s = x 0 then 24 / 25 else 1 / 25) * log (∑ x_1, ∑ x_2, Q (Fin.cons x_2 x_1) * (tilt β (s ^^ x_2) * β ^ hammingDist x x_1))))
      congr! 1; /-> x✝ : Word n;  a✝ : x✝ ∈ univ  ⊢ (if s = x✝ 0 then 24 / 25 else 1 / 25) * (source x✝ * (g s * log (∑ x, ∑ x_1, Q (Fin.cons x_1 x) * (tilt β (s ^^ x_1) * β ^ hammingDist x✝ x)))) = source x✝ * (g s * ((if s = x✝ 0 then 24 / 25 else 1 / 25) * log (∑ x, ∑ x_1, Q (Fin.cons x_1 x) * (tilt β (s ^^ x_1) * β ^ hammingDist x✝ x)))) -/ ring
    --> ⊢ (g s / 2 * …) = ∑ s_1, (g s * if s = s_1 then 24 / 25 else 1 / 25) / 2 * Phi β n s_1 fun y => (∑ b, Q (Fin.cons b y) * tilt β (s ^^ b)) * tilt β (s_1 ^^ y 0)
    · rw [Phi]; unfold push; /-> ⊢ g s / 2 * ((24 / 25 * Phi β n s fun y => (∑ b, (fun y => Q y * tilt β (s ^^ y 0)) (Fin.cons b y)) * tilt β (s ^^ y 0)) + 1 / 25 * Phi β n (!s) fun y => (∑ b, (fun y => Q y * tilt β (s ^^ y 0)) (Fin.cons b y)) * tilt β (!s ^^ y 0)) = … -/ cases s <;> simp <;> ring

theorem info_ge (p : 0 < β) (q : β ≤ 1) {W} (h : Faithful n W) :
    (n + 1) / 16 * log β - ∑ s, 1 / 2 * Phi β n s (fun y => marg W y * tilt β (s ^^ y 0)) ≤ information n W * log 2 := by
  grw [← Phi_eq _ fun _ => 1, info_eq, mul_le_mul_of_nonpos_right h.2 (log_nonpos p.le q)]
  --> ⊢ (∑ x, ∑ y, source x * W x y * ↑(hammingDist x y)) * log β - ∑ x, source x * 1 * log (∑ y, marg W y * β ^ hammingDist x y) ≤ ∑ x, source x * ∑ y, W x y * log (W x y / marg W y)
  simp only [sum_mul, ← sum_sub_distrib, mul_assoc]
  --> ⊢ ∑ x, (∑ x_1, source x * (W x x_1 * (↑(hammingDist x x_1) * log β)) - source x * (1 * …)) ≤ …
  simp only [← mul_sum, ← mul_sub, one_mul]
  --> ⊢ ∑ x, source x * (∑ i, W x i * (↑(hammingDist x i) * log β) - …) ≤ …
  gcongr with x; /-> x : Word n;  a✝ : x ∈ univ  ⊢ 0 ≤ source x -/ exact (source_pos x).le
  --> x : Word n;  a✝ : x ∈ univ  ⊢ … - … ≤ ∑ y, W x y * log (W x y / marg W y)
  have m : Mass (marg W) := ⟨(marg_mem h.1).1, by
    --> ⊢ ∃ y, 0 < marg W y
    by_contra! c; /-> c : ∀ (y : Word n), marg W y ≤ 0  ⊢ False -/ linarith [(marg_mem h.1).2, sum_nonpos (s := univ) fun y _ => c y]⟩
  have z := (m.mul fun y => pow_pos p (hammingDist x y)).sum_pos
  --> z : 0 < ∑ y, marg W y * β ^ hammingDist x y
  set Z := ∑ y, marg W y * β ^ hammingDist x y with e
  --> ⊢ ∑ i, W x i * (↑(hammingDist x i) * log β) - log Z ≤ ∑ y, W x y * log (W x y / marg W y)
  have (y : Word n) : W x y * (hammingDist x y * log β) - W x y * log Z + (W x y - marg W y * β ^ hammingDist x y / Z) ≤
      W x y * log (W x y / marg W y) := by
    have := m.1 y
    --> this : 0 ≤ marg W y
    grw [mul_log_div_ge ((h.1 x).1 y) (by positivity) fun w => by have := marg_pos h.1 w; /-> w : 0 < W x y;  this : 0 < marg W y  ⊢ 0 < marg W y * β ^ hammingDist x y / Z -/ positivity]
    --> ⊢ … + W x y * log (W x y / (marg W y * β ^ hammingDist x y / Z)) ≤ W x y * log (W x y / marg W y)
    rcases ((h.1 x).1 y).eq_or_lt with w | w
    --> w : 0 = W x y
    · simp [← w]
    --> w : 0 < W x y
    have := marg_pos h.1 w
    --> this : 0 < marg W y
    simp (disch := positivity) only [log_div, log_mul, log_pow]; /-> ⊢ … + W x y * (log (W x y) - (log (marg W y) + ↑(hammingDist x y) * log β - log Z)) ≤ W x y * (log (W x y) - log (marg W y)) -/ linarith
  grw [← sum_le_sum fun y _ => this y]
  --> ⊢ … ≤ ∑ i, (W x i * (↑(hammingDist x i) * log β) - W x i * log Z + (W x i - marg W i * β ^ hammingDist x i / Z))
  simp [sum_add_distrib, ← sum_mul, ← sum_div, ← e, (h.1 x).2, z.ne']

theorem copy_ok (n) : ∃ W, Faithful n W ∧ information n W ≤ n + 1 := by
  have h : Faithful n fun x y => if x = y then 1 else 0 :=
    ⟨fun x => ⟨fun y => by positivity, by simp⟩, by simp; /-> ⊢ 0 ≤ (↑n + 1) / 16 -/ positivity⟩
  refine ⟨_, h, le_of_mul_le_mul_right ((info_le h.1 (Q := fun _ => 1 / 2 ^ (n + 1)) ⟨by simp, by simp⟩
    (fun _ _ => log (2 ^ (n + 1))) fun x y => ?_).trans ?_) (log_pos one_lt_two)⟩
  --> x y : Word n  ⊢ (if x = y then 1 else 0) ≤ 1 / 2 ^ (n + 1) * rexp (log (2 ^ (n + 1)))
  · rw [exp_log (by simp)]; /-> ⊢ (if x = y then 1 else 0) ≤ 1 / 2 ^ (n + 1) * 2 ^ (n + 1) -/ split_ifs <;> simp
  --> ⊢ ∑ x, source x * ∑ y, (if x = y then 1 else 0) * log (2 ^ (n + 1)) ≤ (↑n + 1) * log 2
  · simp [← sum_mul, sum_source]

theorem lower_of {F C b : ℝ} (p : 0 < β) (q : β ≤ 1) (hb : b * log 2 ≤ log β / 16 + F)
    (h : ∀ n s Q, Mass Q → ∑ y, Q y ≤ 1 → Phi β n s Q + n * F ≤ C) : Lower b := by
  have l := log_pos one_lt_two
  --> l : 0 < log 2
  have k (n : ℕ) : (n + 1) * b - (C + F) / log 2 ≤ blockRate n := by
    refine le_csInf (.image _ ((copy_ok n).imp fun _ h => h.1)) ?_
    --> ⊢ ∀ b_1 ∈ information n '' {W | Faithful n W}, (↑n + 1) * b - (C + F) / log 2 ≤ b_1
    rintro _ ⟨W, w, rfl⟩
    --> W : Word n → Word n → ℝ;  w : W ∈ {W | Faithful n W}
    --> ⊢ (↑n + 1) * b - (C + F) / log 2 ≤ information n W
    obtain ⟨a, e⟩ := marg_mem w.1
    --> a : ∀ (x : Word n), 0 ≤ marg W x;  e : ∑ x, marg W x = 1
    have m : Mass (marg W) := ⟨a, by by_contra! c; linarith [sum_nonpos (s := univ) fun y _ => c y]⟩
    have i := info_ge p q w
    --> i : ((↑n + 1) / 16 * log β - ∑ s, 1 / 2 * Phi β n s fun y => marg W y * tilt β (s ^^ y 0)) ≤ information n W * log 2
    have (s : Bool) := h n s _ (m.mul fun y => tilt_pos p (s ^^ y 0))
      (e ▸ sum_le_sum fun y _ => mul_le_of_le_one_right (a y) (by grind [tilt]))
    --> this : ∀ (s : Bool), (Phi β n s fun y => marg W y * tilt β (s ^^ y 0)) + ↑n * F ≤ C
    rw [Fintype.sum_bool] at i
    --> i : (↑n + 1) / 16 * log β - ((1 / 2 * Phi β n true fun y => marg W y * tilt β (true ^^ y 0)) + 1 / 2 * Phi β n false fun y => marg W y * tilt β (false ^^ y 0)) ≤ information n W * log 2
    field_simp; /-> ⊢ (↑n + 1) * b * log 2 - (C + F) ≤ log 2 * information n W -/ nlinarith [this true, this false, (n.cast_nonneg : (0 : ℝ) ≤ n)]
  have t := (tendsto_one_div_add_atTop_nhds_zero_nat.const_mul ((C + F) / log 2)).const_sub b
  --> t : Tendsto (fun x => b - (C + F) / log 2 * (1 / (↑x + 1))) atTop (nhds (b - (C + F) / log 2 * 0))
  rw [mul_zero, sub_zero] at t
  --> t : Tendsto (fun x => b - (C + F) / log 2 * (1 / (↑x + 1))) atTop (nhds b)
  refine t.limsup_eq.ge.trans (limsup_le_limsup (.of_forall fun n => ?_) t.isCoboundedUnder_le
    (isBoundedUnder_of ⟨1, fun n => ?_⟩))
  --> n : ℕ  ⊢ (fun x => b - (C + F) / log 2 * (1 / (↑x + 1))) n ≤ (fun n => blockRate n / (↑n + 1)) n
  · dsimp only; grw [← k]; apply le_of_eq; /-> ⊢ b - (C + F) / log 2 * (1 / (↑n + 1)) = ((↑n + 1) * b - (C + F) / log 2) / (↑n + 1) -/ field
  --> n : ℕ  ⊢ blockRate n / (↑n + 1) ≤ 1
  · obtain ⟨W, w, i⟩ := copy_ok n
    --> W : Word n → Word n → ℝ;  w : Faithful n W;  i : information n W ≤ ↑n + 1
    grw [blockRate_le w, i, div_self_le_one]

end

end

section -- C.PF


/-! Positive functionals, and the remainder of the logarithm. -/
noncomputable section
open Real Finset

structure PF {X : Type} (S : X → Prop) where
  f : (X → ℝ) → ℝ
  add : ∀ u v : X → ℝ, f (fun x => u x + v x) = f u + f v
  mul : ∀ (c : ℝ) (u : X → ℝ), f (fun x => c * u x) = c * f u
  mono : ∀ {u v : X → ℝ}, (∀ x, S x → u x ≤ v x) → f u ≤ f v
  one : 0 < f fun _ => 1

def dl (s x : ℕ) : ℝ := if x = s then 1 else 0
def psi (t : ℝ) : ℝ := t - 1 - log t

theorem psi_nonneg {t : ℝ} (h : 0 < t) : 0 ≤ psi t := sub_nonneg.2 (log_le_sub_one_of_pos h)

namespace PF
section
variable {X : Type} {S : X → Prop} (a : PF S) {u v : X → ℝ}

theorem congr (h : ∀ x, S x → u x = v x) : a.f u = a.f v :=
  (a.mono fun x s => (h x s).le).antisymm (a.mono fun x s => (h x s).ge)
theorem const (c : ℝ) : a.f (fun _ => c) = c * a.f fun _ => 1 := by rw [← a.mul, mul_one]
theorem zero : a.f (fun _ => 0) = 0 := by rw [const, zero_mul]
theorem neg (u : X → ℝ) : a.f (fun x => -u x) = -a.f u := by simpa using a.mul (-1) u
theorem sub (u v : X → ℝ) : a.f (fun x => u x - v x) = a.f u - a.f v := by simp only [sub_eq_add_neg, a.add, a.neg]
theorem sum {I : Type} (s : Finset I) (u : I → X → ℝ) : a.f (fun x => ∑ i ∈ s, u i x) = ∑ i ∈ s, a.f (u i) := by
  induction s using Finset.cons_induction <;> simp [zero, a.add, *]
theorem abs_le (h : ∀ x, S x → |u x| ≤ v x) : |a.f u| ≤ a.f v := by
  simp only [_root_.abs_le, ← a.neg] at *
  --> h : ∀ (x : X), S x → -v x ≤ u x ∧ u x ≤ v x  ⊢ (a.f fun x => -v x) ≤ a.f u ∧ a.f u ≤ a.f v
  exact ⟨a.mono fun x s => (h x s).1, a.mono fun x s => (h x s).2⟩
theorem nonneg (h : ∀ x, S x → 0 ≤ u x) : 0 ≤ a.f u := a.zero.ge.trans (a.mono h)
end
variable {n : ℕ} (a : PF (· < n)) {u v B : ℕ → ℝ}

theorem dl_nonneg (s : ℕ) : 0 ≤ a.f (dl s) := a.nonneg fun _ _ => by unfold dl; /-> ⊢ 0 ≤ if x✝¹ = s then 1 else 0 -/ positivity
theorem expand (u : ℕ → ℝ) : a.f u = ∑ s ∈ range n, u s * a.f (dl s) := by
  simp only [← a.mul, ← a.sum]; /-> ⊢ a.f u = a.f fun x => ∑ i ∈ range n, u i * dl i x -/ exact a.congr fun x h => by simp [dl, h]
theorem pos (h : ∀ x < n, 0 < u x) : 0 < a.f u := by
  obtain ⟨s, m, p⟩ := exists_ne_zero_of_sum_ne_zero (a.expand _ ▸ a.one.ne')
  --> s : ℕ;  m : s ∈ range n;  p : 1 * a.f (dl s) ≠ 0
  rw [a.expand]
  --> ⊢ 0 < ∑ s ∈ range n, u s * a.f (dl s)
  exact sum_pos' (fun s m => mul_nonneg (h s (by grind)).le (a.dl_nonneg s))
    ⟨s, m, mul_pos (h s (by grind)) (by grind [a.dl_nonneg s])⟩
theorem term_le (h : ∀ x, 0 ≤ u x) {s} (hs : s < n) : u s * a.f (dl s) ≤ a.f u :=
  a.expand u ▸ single_le_sum (fun s _ => mul_nonneg (h s) (a.dl_nonneg s)) (mem_range.2 hs)

theorem psi_dev {t : ℝ} (t0 : 0 < t) (hu : ∀ s < n, 0 < u s) (hv : ∀ s < n, 0 < v s)
    (h : ∀ s < n, |t - 1| * |u s - v s| + (u s - v s - v s * log (u s / v s)) ≤ B s) :
    |psi (t * (a.f u / a.f v)) - psi t| ≤ a.f B / a.f v := by
  have v0 := a.pos hv
  --> v0 : 0 < a.f v
  have r0 := div_pos (a.pos hu) v0
  --> r0 : 0 < a.f u / a.f v
  have e := div_mul_cancel₀ (a.f u) v0.ne'
  --> e : a.f u / a.f v * a.f v = a.f u
  generalize a.f u / a.f v = r at *
  --> r : ℝ;  r0 : 0 < r;  e : r * a.f v = a.f u  ⊢ |psi (t * r) - psi t| ≤ a.f B / a.f v
  have k (c) (hc : |c| = |t - 1|) : c * (r - 1) + psi r ≤ a.f B / a.f v := by
    have := a.mono (u := fun s => (c + 1 - r⁻¹) * u s - (c + log r) * v s) (v := B) fun s hs => by
      --> s : ℕ;  hs : s < n  ⊢ (c + 1 - r⁻¹) * u s - (c + log r) * v s ≤ B s
      have := hu s hs
      --> this : 0 < u s
      have := hv s hs
      --> this : 0 < v s
      have l := log_le_sub_one_of_pos (x := u s / v s / r) (by positivity)
      --> l : log (u s / v s / r) ≤ u s / v s / r - 1
      rw [log_div (by positivity) r0.ne', sub_le_iff_le_add] at l
      --> l : log (u s / v s) ≤ u s / v s / r - 1 + log r
      grw [← h s hs, ← hc, ← abs_mul, ← le_abs_self, l]
      --> ⊢ (c + 1 - r⁻¹) * u s - (c + log r) * v s ≤ c * (u s - v s) + (u s - v s - v s * (u s / v s / r - 1 + log r))
      apply le_of_eq; /-> ⊢ (c + 1 - r⁻¹) * u s - (c + log r) * v s = c * (u s - v s) + (u s - v s - v s * (u s / v s / r - 1 + log r)) -/ field
    --> this : (a.f fun s => (c + 1 - r⁻¹) * u s - (c + log r) * v s) ≤ a.f B
    grw [← this, a.sub, a.mul, a.mul, ← e, psi]
    --> ⊢ c * (r - 1) + (r - 1 - log r) ≤ ((c + 1 - r⁻¹) * (r * a.f v) - (c + log r) * a.f v) / a.f v
    apply le_of_eq; /-> ⊢ c * (r - 1) + (r - 1 - log r) = ((c + 1 - r⁻¹) * (r * a.f v) - (c + log r) * a.f v) / a.f v -/ field
  have := k _ rfl
  --> this : (t - 1) * (r - 1) + psi r ≤ a.f B / a.f v
  have := k _ (abs_neg _)
  --> this : -(t - 1) * (r - 1) + psi r ≤ a.f B / a.f v
  have := psi_nonneg r0
  --> this : 0 ≤ psi r
  simp only [psi, log_mul t0.ne' r0.ne', _root_.abs_le] at *
  --> k : ∀ (c : ℝ), |c| = |t - 1| → c * (r - 1) + (r - 1 - log r) ≤ a.f B / a.f v
  --> this✝¹ : (t - 1) * (r - 1) + (r - 1 - log r) ≤ a.f B / a.f v
  --> this✝ : -(t - 1) * (r - 1) + (r - 1 - log r) ≤ a.f B / a.f v;  this : 0 ≤ r - 1 - log r
  --> ⊢ -(a.f B / a.f v) ≤ t * r - 1 - (log t + log r) - (t - 1 - log t) ∧ t * r - 1 - (log t + log r) - (t - 1 - log t) ≤ a.f B / a.f v
  constructor <;> linarith
end PF

theorem psi_le_sq {u v : ℝ} (u0 : 0 < u) (v0 : 0 < v) : u - v - v * log (u / v) ≤ |u - v| / (u + min u v) * |u - v| := by
  rw [div_mul_eq_mul_div, abs_mul_abs_self]
  --> ⊢ u - v - v * log (u / v) ≤ (u - v) * (u - v) / (u + min u v)
  rcases le_total u v with h | h
  --> h : u ≤ v
  · have := self_le_sinh_iff.2 (log_nonneg ((one_le_div u0).2 h))
    --> this : log (v / u) ≤ sinh (log (v / u))
    grw [min_eq_left h, ← inv_div, log_inv, this, sinh_log (by positivity)]
    --> ⊢ u - v - v * -((v / u - (v / u)⁻¹) / 2) ≤ (u - v) * (u - v) / (u + u)
    apply le_of_eq; /-> ⊢ u - v - v * -((v / u - (v / u)⁻¹) / 2) = (u - v) * (u - v) / (u + u) -/ field
  --> h : v ≤ u
  · have := le_log_one_add_of_nonneg (sub_nonneg.2 ((one_le_div v0).2 h))
    --> this : 2 * (u / v - 1) / (u / v - 1 + 2) ≤ log (1 + (u / v - 1))
    rw [add_sub_cancel, show u / v - 1 + 2 = u / v + 1 by ring] at this
    --> this : 2 * (u / v - 1) / (u / v + 1) ≤ log (u / v)
    grw [min_eq_right h, ← this]
    --> ⊢ u - v - v * (2 * (u / v - 1) / (u / v + 1)) ≤ (u - v) * (u - v) / (u + v)
    apply le_of_eq; /-> ⊢ u - v - v * (2 * (u / v - 1) / (u / v + 1)) = (u - v) * (u - v) / (u + v) -/ field

theorem psi_le_abs {u v : ℝ} (u0 : 0 < u) (v0 : 0 < v) (l : v / u ≤ 2 ^ 65) :
    u - v - v * log (u / v) ≤ 64 * |u - v| := by
  rw [← inv_div, log_inv]
  --> ⊢ u - v - v * -log (v / u) ≤ 64 * |u - v|
  rcases le_total (v / u) 4 with h | h
  --> h : v / u ≤ 4
  · grw [log_le_sub_one_of_pos (by positivity)]
    --> ⊢ u - v - v * -(v / u - 1) ≤ 64 * |u - v|
    have : v * (v / u - 1) ≤ 4 * |u - v| := by
      grw [← h, ← neg_le_abs]; apply le_of_eq; /-> ⊢ v * (v / u - 1) = v / u * -(u - v) -/ field
    linarith [le_abs_self (u - v), abs_nonneg (u - v)]
  --> h : 4 ≤ v / u
  · grw [l, log_pow, log_two_lt_d9.le, ← neg_le_abs]
    --> ⊢ u - v - v * -(↑65 * 0.6931471808) ≤ 64 * -(u - v)
    rw [le_div_iff₀ u0] at h; push_cast; /-> h : 4 * u ≤ v  ⊢ u - v - v * -(65 * 0.6931471808) ≤ 64 * -(u - v) -/ linarith

def gainR (g : ℕ) (t : ℝ) : ℝ := if g = 0 then psi t else -min (psi t) 1

theorem gainR_sub (g : ℕ) (s t : ℝ) : gainR g s - gainR g t ≤ |psi s - psi t| := by
  unfold gainR; /-> ⊢ ((if g = 0 then psi s else -min (psi s) 1) - if g = 0 then psi t else -min (psi t) 1) ≤ |psi s - psi t| -/ grind

theorem gainR_round (g : ℕ) {U V u v e : ℝ} (U0 : 0 < U) (V0 : 0 < V) (hu : U ≤ u ∧ u ≤ U + e)
    (hv : V ≤ v ∧ v ≤ V + e) : gainR g (u / v) ≤ gainR g (U / V) + 21 * (e / V) := by
  have u0 := U0.trans_le hu.1
  --> u0 : 0 < u
  have v0 := V0.trans_le hv.1
  --> v0 : 0 < v
  have e0 : 0 ≤ e / V := div_nonneg (by linarith) V0.le
  have a : u / v ≤ U / V + e / V := by grw [← hv.1, hu.2, add_div]
  have b : U / V ≤ u / v * (1 + e / V) := by grw [one_add_div V0.ne', ← hv.2, hu.1]; field_simp; /-> ⊢ 1 ≤ 1 -/ rfl
  have t0 := div_pos u0 v0
  --> t0 : 0 < u / v
  have T0 := div_pos U0 V0
  --> T0 : 0 < U / V
  clear hu hv
  generalize u / v = t, U / V = T, e / V = x at *
  --> t T x : ℝ;  e0 : 0 ≤ x;  a : t ≤ T + x;  b : T ≤ t * (1 + x);  t0 : 0 < t;  T0 : 0 < T
  --> ⊢ gainR g t ≤ gainR g T + 21 * x
  have k {s t : ℝ} (s0 : 0 < s) (t0 : 0 < t) : psi s ≤ psi t + (s - t) + (t - s) / s := by
    have := log_le_sub_one_of_pos (div_pos t0 s0)
    --> this : log (t / s) ≤ t / s - 1
    rw [log_div t0.ne' s0.ne', div_sub_one s0.ne'] at this
    --> this : log t - log s ≤ (t - s) / s
    unfold psi; /-> ⊢ s - 1 - log s ≤ t - 1 - log t + (s - t) + (t - s) / s -/ linarith
  unfold gainR; split_ifs
  --> h✝ : g = 0  ⊢ psi t ≤ psi T + 21 * x
  · have : (T - t) / t ≤ x := by rw [div_le_iff₀ t0]; /-> ⊢ T - t ≤ x * t -/ linarith
    linarith [k t0 T0]
  --> h✝ : ¬g = 0  ⊢ -min (psi t) 1 ≤ -min (psi T) 1 + 21 * x
  have := psi_nonneg t0
  --> this : 0 ≤ psi t
  suffices psi t ≤ 1 → 21 * x ≤ 1 → psi T ≤ psi t + 21 * x by grind only [= min_def]
  intro p q
  --> p : psi t ≤ 1;  q : 21 * x ≤ 1
  have l := log_le_sub_one_of_pos (x := t * 2 ^ 3) (by positivity)
  --> l : log (t * 2 ^ 3) ≤ t * 2 ^ 3 - 1
  have r := log_le_sub_one_of_pos (x := t / 2) (by positivity)
  --> r : log (t / 2) ≤ t / 2 - 1
  rw [log_mul t0.ne' (by simp), log_pow] at l
  --> l : log t + ↑3 * log 2 ≤ t * 2 ^ 3 - 1
  rw [log_div t0.ne' (by simp)] at r
  --> r : log t - log 2 ≤ t / 2 - 1
  unfold psi at p; push_cast at l
  --> p : t - 1 - log t ≤ 1;  l : log t + 3 * log 2 ≤ t * 2 ^ 3 - 1
  have : t ≤ 4 := by linarith [log_two_lt_d9]
  have : 1 / 10 ≤ T := by linarith [log_two_gt_d9]
  have : (t - T) / T ≤ 10 * x := by rw [div_le_iff₀ T0]; /-> ⊢ t - T ≤ 10 * x * T -/ nlinarith
  nlinarith [k T0 t0]

/-- The lists `c (p j), …, c (p (j + 1) - 1)` are the fibres of `key`. -/
structure Gather (n m : ℕ) (p c key : ℕ → ℕ) : Prop where
  tot : ∀ G : ℕ → ℝ, ∑ j ∈ range n, ∑ i ∈ range (p (j + 1) - p j), G (c (p j + i)) = ∑ e ∈ range m, G e
  key : ∀ j < n, ∀ i < p (j + 1) - p j, key (c (p j + i)) = j

namespace Gather
variable {n m : ℕ} {p c k : ℕ → ℕ}

theorem make (v : ℕ → ℕ) (h : p 0 = 0 ∧ p n = m ∧ ∀ j < n, p j ≤ p (j + 1) ∧ ∀ i < p (j + 1) - p j, k (c (p j + i)) = j)
    (hc : ∀ e < m, c e < m ∧ v (c e) = e) : Gather n m p c k := by
  refine ⟨fun G => ?_, fun j l => (h.2.2 j l).2⟩
  --> G : ℕ → ℝ  ⊢ ∑ j ∈ range n, ∑ i ∈ range (p (j + 1) - p j), G (c (p j + i)) = ∑ e ∈ range m, G e
  have (l) (hl : l ≤ n) : ∑ j ∈ range l, ∑ i ∈ range (p (j + 1) - p j), G (c (p j + i)) = ∑ e ∈ range (p l), G (c e) := by
    induction l with
    --> hl : 0 ≤ n
    --> ⊢ ∑ j ∈ range 0, ∑ i ∈ range (p (j + 1) - p j), G (c (p j + i)) = ∑ e ∈ range (p 0), G (c e)
    | zero => simp [h.1]
    --> ih : l ≤ n → ∑ j ∈ range l, ∑ i ∈ range (p (j + 1) - p j), G (c (p j + i)) = ∑ e ∈ range (p l), G (c e)
    --> hl : l + 1 ≤ n
    --> ⊢ ∑ j ∈ range (l + 1), ∑ i ∈ range (p (j + 1) - p j), G (c (p j + i)) = ∑ e ∈ range (p (l + 1)), G (c e)
    | succ l ih => rw [sum_range_succ, ih (by omega), ← sum_range_add, Nat.add_sub_cancel' (h.2.2 l hl).1]
  have i : Set.InjOn c (range m) := fun a _ b _ _ => by grind
  rw [this n le_rfl, h.2.1, ← sum_image i, eq_of_subset_of_card_le (by grind) (card_image_of_injOn i).ge]

variable (h : Gather n m p c k)
include h

theorem iff (P : ℕ → Prop) : (∀ j < n, ∀ i < p (j + 1) - p j, P (c (p j + i))) ↔ ∀ e < m, P e := by
  classical
  have := congrArg (· = 0) (h.tot fun e => ((if P e then 0 else 1 : ℕ) : ℝ))
  --> this : (∑ j ∈ range n, ∑ i ∈ range (p (j + 1) - p j), ↑(if P (c (p j + i)) then 0 else 1) = 0) = (∑ e ∈ range m, ↑(if P e then 0 else 1) = 0)
  simp only [← Nat.cast_sum, Nat.cast_eq_zero] at this
  --> this : ((∑ x ∈ range n, ∑ x_1 ∈ range (p (x + 1) - p x), if P (c (p x + x_1)) then 0 else 1) = 0) = ((∑ x ∈ range m, if P x then 0 else 1) = 0)
  simpa using this

theorem lt : ∀ e < m, k e < n := (h.iff _).1 fun j a i b => by rwa [h.key j a i b]
theorem mem : ∀ j < n, ∀ i < p (j + 1) - p j, c (p j + i) < m := (h.iff (· < m)).2 fun _ => id

theorem tot' (G : ℕ → ℕ → ℝ) :
    ∑ e ∈ range m, G (k e) e = ∑ j ∈ range n, ∑ i ∈ range (p (j + 1) - p j), G j (c (p j + i)) := by
  rw [← h.tot]; congr! 3; /-> a✝¹ : x✝¹ ∈ range n;  a✝ : x✝ ∈ range (p (x✝¹ + 1) - p x✝¹)  ⊢ k (c (p x✝¹ + x✝)) = x✝¹ -/ apply h.key <;> grind

theorem one {j} (hj : j < n) (G : ℕ → ℝ) :
    ∑ i ∈ range (p (j + 1) - p j), G (c (p j + i)) = ∑ e ∈ range m, if k e = j then G e else 0 := by
  simp [h.tot' fun l e => if l = j then G e else 0, hj]
end Gather

theorem div_up (a b : ℕ) : (a : ℝ) / b ≤ (a / b : ℕ) + 1 := by
  rw [← Nat.floor_div_eq_div (K := ℝ)]; exact (Nat.lt_floor_add_one _).le

theorem sum_range_two_mul {M : Type} [AddCommMonoid M] (n : ℕ) (F : ℕ → M) :
    ∑ e ∈ range (2 * n), F e = ∑ j ∈ range n, (F (2 * j) + F (2 * j + 1)) := by
  induction n <;> simp [Nat.mul_succ, sum_range_succ, add_assoc, *]

end

end

section -- L.Dual



/-! A signed linear model with a certificate on the reproduction side, and the values that its vectors achieve. -/
noncomputable section
open Problem Real Finset Filter

abbrev Vec := ℕ → ℝ

structure Avg (n : ℕ) extends PF (· < n) where
  unit : f (fun _ => 1) = 1

def Avg.bind {n} (a : Avg n) (M : ℕ → Avg n) : Avg n where
  f u := a.f fun k => (M k).f u
  add u v := by simp only [PF.add]
  mul c u := by simp only [PF.mul]
  mono h := a.mono fun k _ => (M k).mono h
  one := by simp [Avg.unit]
  unit := by simp [Avg.unit]

structure Dual where
  (β F : ℝ) (nK nA nN : ℕ) (g s τ e : Vec) (G : ℕ → Vec → Vec) (K : Vec → Prop) (w : Vec → ℝ)
  (X : ℕ → Bool → ℕ → Vec → ℝ) (M0 : Avg nN) (M : ℕ → Bool → Avg nN)
  β0 : 0 < β
  β1 : β ≤ 1
  KA : nK ≤ nA
  gs : ∀ a ≤ nA, 0 < g a ∧ 0 < s a
  base : ∀ a ≤ nA, ∀ v, K v → ∀ c, 0 < M0.f (X · c a v)
  step : ∀ a ≤ nA, ∀ v, K v → ∀ c b, ∀ k < nN, g a * tilt β c * X k c (min (a + 1) nA) v +
    s a * tilt β (!c) * X k (!c) 0 (G a v) ≤ (M k b).f (X · (c ^^ b) a v)
  tail : ∀ a ≤ nA, nK ≤ a → ∀ v, K v → ∀ k < nN, ∀ c, exp (w v) * X k c 0 e ≤ X k c 0 (G a v)
  tau : ∀ a ≤ nA, τ a + F ≤ 24 / 25 * (τ (min (a + 1) nA) + log (g a / (24 / 25))) +
    1 / 25 * ((if a < nK then τ 0 else 0) + log (s a / (1 / 25)))

namespace Dual
variable (D : Dual)

def Ex : (n : ℕ) → Word n → Avg D.nN
  | 0, _ => D.M0
  | n + 1, y => (Ex n (Fin.tail y)).bind (D.M · (y 0 ^^ Fin.tail y 0))

def Ach (n a : ℕ) (v : Vec) (φ : ℝ) : Prop :=
  ∀ s Q, Mass Q → exp (Phi D.β n s Q + φ) ≤ ∑ y, Q y * (D.Ex n y).f (D.X · (s ^^ y 0) a v)

def Le (c : ℝ) (v u : Vec) : Prop := ∀ k < D.nN, ∀ b, exp c * D.X k b 0 v ≤ D.X k b 0 u

def A (m : ℝ) (n a : ℕ) (v : Vec) (φ : ℝ) : Prop :=
  (∀ k < n, D.Ach k 0 D.e (k * D.F + m)) → D.Ach n a v (n * D.F + m + D.τ a + φ)

def Lim (v : Vec) (φ : ℝ) : Prop := ∀ᶠ m in atBot, ∀ n, D.A m n 0 v φ

def mix (v φ : Vec) : ℝ := (24 / 25) ^ D.nK * D.w v + ∑ b ∈ range D.nK, (24 / 25) ^ b / 25 * φ b

variable {D} {n a : ℕ} {u v : Vec} {c m φ ψ : ℝ}

theorem Ach.mono (h : D.Ach n a v φ) (l : ψ ≤ φ) : D.Ach n a v ψ := fun s Q q => by grw [l, h s Q q]

theorem Ach.le (h : D.Ach n 0 v φ) (l : D.Le c v u) : D.Ach n 0 u (φ + c) := fun s Q q => by
  --> ⊢ rexp (Phi D.β n s Q + (φ + c)) ≤ ∑ y, Q y * (D.Ex n y).f fun x => D.X x (s ^^ y 0) 0 u
  grw [← add_assoc, exp_add, h s Q q, sum_mul]
  --> ⊢ ∑ i, (Q i * (D.Ex n i).f fun x => D.X x (s ^^ i 0) 0 v) * rexp c ≤ …
  refine sum_le_sum fun y _ => ?_
  --> y : Word n;  x✝ : y ∈ univ
  --> ⊢ (Q y * (D.Ex n y).f fun x => D.X x (s ^^ y 0) 0 v) * rexp c ≤ Q y * (D.Ex n y).f fun x => D.X x (s ^^ y 0) 0 u
  have := q.1 y
  --> this : 0 ≤ Q y
  grw [← (D.Ex n y).mono fun k i => l k i _, PF.mul]; /-> ⊢ … ≤ Q y * (rexp c * (D.Ex n y).f fun k => D.X k (s ^^ y 0) 0 v) -/ linarith

theorem A.le (h : D.A m n 0 v φ) (l : D.Le c v u) (e : ψ ≤ φ + c) : D.A m n 0 u ψ :=
  fun H => ((h H).le l).mono (by linarith)

theorem Lim.le (h : D.Lim v φ) (l : D.Le c v u) (e : ψ ≤ φ + c) : D.Lim u ψ :=
  h.mono fun _ h n => (h n).le l e

theorem Le.rfl : D.Le 0 v v := by simp [Le]

theorem bellman (ha : a ≤ D.nA) (k : D.K v) (h0 : D.Ach n (min (a + 1) D.nA) v φ) (h1 : D.Ach n 0 (D.G a v) ψ) :
    D.Ach (n + 1) a v (24 / 25 * (φ + log (D.g a / (24 / 25))) + 1 / 25 * (ψ + log (D.s a / (1 / 25)))) := by
  intro s Q q
  --> s : Bool;  Q : Word (n + 1) → ℝ;  q : Mass Q
  --> ⊢ rexp (Phi D.β (n + 1) s Q + …) ≤ ∑ y, Q y * (D.Ex (n + 1) y).f fun x => D.X x (s ^^ y 0) a v
  obtain ⟨g0, s0⟩ := D.gs a ha
  --> g0 : 0 < D.g a;  s0 : 0 < D.s a
  refine le_trans (le_trans (le_of_eq ?_) (convexOn_exp.2
    (Set.mem_univ (Phi D.β n s (push D.β s Q) + φ + log (D.g a / (24 / 25))))
    (Set.mem_univ (Phi D.β n (!s) (push D.β (!s) Q) + ψ + log (D.s a / (1 / 25))))
    (by norm_num : (0 : ℝ) ≤ 24 / 25) (by norm_num : (0 : ℝ) ≤ 1 / 25) (by norm_num))) ?_
  --> ⊢ … = rexp ((24 / 25) • (Phi D.β n s (push D.β s Q) + φ + log (D.g a / (24 / 25))) + (1 / 25) • (Phi D.β n (!s) (push D.β (!s) Q) + ψ + log (D.s a / (1 / 25))))
  · simp only [Phi, smul_eq_mul]; congr 1; /-> ⊢ 24 / 25 * Phi D.β n s (push D.β s Q) + 1 / 25 * Phi D.β n (!s) (push D.β (!s) Q) + … = 24 / 25 * … + 1 / 25 * … -/ ring
  --> ⊢ (24 / 25) • rexp (Phi D.β n s (push D.β s Q) + φ + log (D.g a / (24 / 25))) + (1 / 25) • rexp (Phi D.β n (!s) (push D.β (!s) Q) + ψ + log (D.s a / (1 / 25))) ≤ …
  simp only [smul_eq_mul, exp_add _ (log _)]
  --> ⊢ 24 / 25 * (rexp (Phi D.β n s (push D.β s Q) + φ) * rexp (log (D.g a / (24 / 25)))) + 1 / 25 * (rexp (Phi D.β n (!s) (push D.β (!s) Q) + ψ) * rexp (log (D.s a / (1 / 25)))) ≤ …
  grw [h0 _ _ (q.push D.β0 _), h1 _ _ (q.push D.β0 _), exp_log (by positivity), exp_log (by positivity), sum_word_succ]
  --> ⊢ 24 / 25 * ((∑ y, push D.β s Q y * (D.Ex n y).f fun x => D.X x (s ^^ y 0) (min (a + 1) D.nA) v) * (D.g a / (24 / 25))) + 1 / 25 * ((∑ y, push D.β (!s) Q y * (D.Ex n y).f fun x => D.X x (!s ^^ y 0) 0 (D.G a v)) * (D.s a / (1 / 25))) ≤ ∑ x, ∑ a_1, Q (Fin.cons a_1 x) * (D.Ex (n + 1) (Fin.cons a_1 x)).f fun x_1 => D.X x_1 (s ^^ Fin.cons a_1 x 0) a v
  simp only [push, sum_mul, mul_sum, ← sum_add_distrib, Ex, Fin.tail_cons, Fin.cons_zero, Avg.bind]
  --> ⊢ ∑ x, ∑ x_1, (24 / 25 * ((Q (Fin.cons x_1 x) * tilt D.β (s ^^ x 0) * (D.Ex n x).f fun x_2 => D.X x_2 (s ^^ x 0) (min (a + 1) D.nA) v) * (D.g a / (24 / 25))) + 1 / 25 * ((Q (Fin.cons x_1 x) * tilt D.β (!s ^^ x 0) * (D.Ex n x).f fun x_2 => D.X x_2 (!s ^^ x 0) 0 (D.G a v)) * (D.s a / (1 / 25)))) ≤ ∑ x, ∑ x_1, Q (Fin.cons x_1 x) * (D.Ex n x).f fun k => (D.M k (x_1 ^^ x 0)).f fun x => D.X x (s ^^ x_1) a v
  refine sum_le_sum fun y _ => sum_le_sum fun b _ => ?_
  --> y : Word n;  x✝¹ : y ∈ univ;  b : Bool;  x✝ : b ∈ univ
  --> ⊢ 24 / 25 * ((Q (Fin.cons b y) * tilt D.β (s ^^ y 0) * (D.Ex n y).f fun x => D.X x (s ^^ y 0) (min (a + 1) D.nA) v) * (D.g a / (24 / 25))) + 1 / 25 * ((Q (Fin.cons b y) * tilt D.β (!s ^^ y 0) * (D.Ex n y).f fun x => D.X x (!s ^^ y 0) 0 (D.G a v)) * (D.s a / (1 / 25))) ≤ Q (Fin.cons b y) * (D.Ex n y).f fun k => (D.M k (b ^^ y 0)).f fun x => D.X x (s ^^ b) a v
  have := q.1 (Fin.cons b y)
  --> this : 0 ≤ Q (Fin.cons b y)
  have e : (s ^^ b) = ((s ^^ y 0) ^^ (b ^^ y 0)) := by cases y 0 <;> simp
  grw [e, ← (D.Ex n y).mono (D.step a ha v k _ _), PF.add, PF.mul, PF.mul, Bool.not_xor]
  --> ⊢ … + 1 / 25 * (((Q (Fin.cons b y) * tilt D.β !(s ^^ y 0)) * (D.Ex n y).f fun x => D.X x (!(s ^^ y 0)) 0 (D.G a v)) * (D.s a / (1 / 25))) ≤ Q (Fin.cons b y) * ((D.g a * tilt D.β (s ^^ y 0) * (D.Ex n y).f fun x => D.X x (s ^^ y 0) (min (a + 1) D.nA) v) + (D.s a * tilt D.β !(s ^^ y 0)) * (D.Ex n y).f fun x => D.X x (!(s ^^ y 0)) 0 (D.G a v))
  linarith

theorem start (ha : a ≤ D.nA) (k : D.K v) (φ) : ∀ᶠ m in atBot, D.A m 0 a v φ := by
  filter_upwards [eventually_all.2 fun c => eventually_le_atBot (log (D.M0.f (D.X · c a v)) - D.τ a - φ)] with m h _ s Q q
  --> m : ℝ;  h : ∀ (i : Bool), m ≤ log (D.M0.f fun x => D.X x i a v) - D.τ a - φ
  --> a✝ : ∀ k < 0, D.Ach k 0 D.e (↑k * D.F + m);  s : Bool;  Q : Word 0 → ℝ;  q : Mass Q
  --> ⊢ rexp (Phi D.β 0 s Q + (↑0 * D.F + m + D.τ a + φ)) ≤ ∑ y, Q y * (D.Ex 0 y).f fun x => D.X x (s ^^ y 0) a v
  rw [Phi, exp_add, exp_log q.sum_pos, sum_mul]
  --> ⊢ ∑ i, Q i * rexp (↑0 * D.F + m + D.τ a + φ) ≤ ∑ y, Q y * (D.Ex 0 y).f fun x => D.X x (s ^^ y 0) a v
  gcongr with y; /-> y : Word 0;  a✝ : y ∈ univ  ⊢ 0 ≤ Q y -/ exact q.1 y
  --> y : Word 0;  a✝ : y ∈ univ
  --> ⊢ rexp (↑0 * D.F + m + D.τ a + φ) ≤ (D.Ex 0 y).f fun x => D.X x (s ^^ y 0) a v
  rw [Ex, ← le_log_iff_exp_le (D.base a ha v k _), Nat.cast_zero]; /-> ⊢ 0 * D.F + m + D.τ a + φ ≤ log (D.M0.f fun x => D.X x (s ^^ y 0) a v) -/ linarith [h (s ^^ y 0)]

theorem unroll (k : D.K v) (φ : Vec) :
    ∀ᶠ m in atBot, ∀ n, (∀ t < n, ∀ b < D.nK, D.A m t 0 (D.G b v) (φ b)) → D.A m n 0 v (D.mix v φ) := by
  let ψ (a : ℕ) : ℝ := (24 / 25) ^ (D.nK - a) * D.w v + ∑ b ∈ range (D.nK - a), (24 / 25) ^ b / 25 * φ (b + a)
  filter_upwards [(eventually_all_finite (Set.finite_le_nat D.nA)).2 fun a h => start h k (ψ a)] with m z n h
  --> m : ℝ;  z : ∀ i ≤ D.nA, D.A m 0 i v (ψ i);  n : ℕ;  h : ∀ t < n, ∀ b < D.nK, D.A m t 0 (D.G b v) (φ b)
  suffices ∀ a ≤ D.nA, D.A m n a v (ψ a) from this 0 (by simp)
  induction n with
  --> h : ∀ t < 0, ∀ b < D.nK, D.A m t 0 (D.G b v) (φ b)  ⊢ ∀ a ≤ D.nA, D.A m 0 a v (ψ a)
  | zero => exact z
  | succ n ih =>
    --> ih : (∀ t < n, ∀ b < D.nK, D.A m t 0 (D.G b v) (φ b)) → ∀ a ≤ D.nA, D.A m n a v (ψ a)
    --> h : ∀ t < n + 1, ∀ b < D.nK, D.A m t 0 (D.G b v) (φ b)  ⊢ ∀ a ≤ D.nA, D.A m (n + 1) a v (ψ a)
    intro a ha H
    --> a : ℕ;  ha : a ≤ D.nA;  H : ∀ k < n + 1, D.Ach k 0 D.e (↑k * D.F + m)
    --> ⊢ D.Ach (n + 1) a v (↑(n + 1) * D.F + m + D.τ a + ψ a)
    have H' (t) (l : t < n) := H t (by omega)
    --> H' : ∀ t < n, D.Ach t 0 D.e (↑t * D.F + m)
    have i := ih (fun t l => h t (by omega)) (min (a + 1) D.nA) (by simp) H'
    --> i : D.Ach n (min (a + 1) D.nA) v (↑n * D.F + m + D.τ (min (a + 1) D.nA) + ψ (min (a + 1) D.nA))
    have t := D.tau a ha
    --> t : D.τ a + D.F ≤ 24 / 25 * (D.τ (min (a + 1) D.nA) + log (D.g a / (24 / 25))) + 1 / 25 * ((if a < D.nK then D.τ 0 else 0) + log (D.s a / (1 / 25)))
    have := D.KA
    --> this : D.nK ≤ D.nA
    split_ifs at t with c
    --> c : a < D.nK;  t : D.τ a + D.F ≤ … + 1 / 25 * (D.τ 0 + log (D.s a / (1 / 25)))
    · refine (bellman ha k i (h n (by simp) a c H')).mono ?_
      --> ⊢ ↑(n + 1) * D.F + m + D.τ a + ψ a ≤ 24 / 25 * (↑n * D.F + m + D.τ (min (a + 1) D.nA) + ψ (min (a + 1) D.nA) + log (D.g a / (24 / 25))) + 1 / 25 * (↑n * D.F + m + D.τ 0 + φ a + log (D.s a / (1 / 25)))
      have : ψ a = 24 / 25 * ψ (min (a + 1) D.nA) + φ a / 25 := by
        simp only [ψ, show min (a + 1) D.nA = a + 1 by omega, show D.nK - a = D.nK - (a + 1) + 1 by omega,
          sum_range_succ', mul_add, mul_sum]
        --> ⊢ (24 / 25) ^ (D.nK - (a + 1) + 1) * D.w v + (∑ k ∈ range (D.nK - (a + 1)), (24 / 25) ^ (k + 1) / 25 * φ (k + 1 + a) + (24 / 25) ^ 0 / 25 * φ (0 + a)) = 24 / 25 * ((24 / 25) ^ (D.nK - (a + 1)) * D.w v) + ∑ i ∈ range (D.nK - (a + 1)), 24 / 25 * ((24 / 25) ^ i / 25 * φ (i + (a + 1))) + φ a / 25
        ring_nf
      push_cast; /-> ⊢ (↑n + 1) * D.F + m + D.τ a + ψ a ≤ … -/ linarith
    --> c : ¬a < D.nK;  t : D.τ a + D.F ≤ … + 1 / 25 * (0 + log (D.s a / (1 / 25)))
    · refine (bellman ha k i ((H n (by simp)).le (D.tail a ha (by omega) v k))).mono ?_
      --> ⊢ ↑(n + 1) * D.F + m + D.τ a + ψ a ≤ 24 / 25 * (↑n * D.F + m + D.τ (min (a + 1) D.nA) + ψ (min (a + 1) D.nA) + log (D.g a / (24 / 25))) + 1 / 25 * (↑n * D.F + m + D.w v + log (D.s a / (1 / 25)))
      simp only [ψ, show D.nK - a = 0 by omega, show D.nK - min (a + 1) D.nA = 0 by omega, sum_range_zero]
      --> ⊢ ↑(n + 1) * D.F + m + D.τ a + ((24 / 25) ^ 0 * D.w v + 0) ≤ 24 / 25 * (… + ((24 / 25) ^ 0 * D.w v + 0) + log (D.g a / (24 / 25))) + …
      push_cast; /-> ⊢ (↑n + 1) * D.F + m + D.τ a + ((24 / 25) ^ 0 * D.w v + 0) ≤ … -/ linarith

theorem letter {φ : Vec} (k : D.K v) (h : ∀ b < D.nK, D.Lim (D.G b v) (φ b)) : D.Lim v (D.mix v φ) := by
  filter_upwards [unroll k φ, (eventually_all_finite (Set.finite_lt_nat _)).2 h] with m a b n
  --> m : ℝ;  a : ∀ (n : ℕ), (∀ t < n, ∀ b < D.nK, D.A m t 0 (D.G b v) (φ b)) → D.A m n 0 v (D.mix v φ)
  --> b : ∀ i < D.nK, ∀ (n : ℕ), D.A m n 0 (D.G i v) (φ i);  n : ℕ  ⊢ D.A m n 0 v (D.mix v φ)
  exact a n fun t _ i l => b i l t

theorem cycle {H : ℕ} (r : ℕ → Vec) (B : Vec) (x : ℕ → ℕ → ℕ) (c : ℕ → Vec)
    (h : ∀ j < H, D.K (r j) ∧ B j ≤ D.mix (r j) (fun b => B (x j b) + c j b) ∧
      ∀ b < D.nK, x j b < H ∧ D.Le (c j b) (r (x j b)) (D.G b (r j))) (j) (hj : j < H) : D.Lim (r j) (B j) := by
  filter_upwards [(eventually_all_finite (Set.finite_lt_nat H)).2 fun j l =>
    unroll (h j l).1 fun b => B (x j b) + c j b] with m a n
  --> m : ℝ
  --> a : ∀ i < H, ∀ (n : ℕ), (∀ t < n, ∀ b < D.nK, D.A m t 0 (D.G b (r i)) (B (x i b) + c i b)) → D.A m n 0 (r i) (D.mix (r i) fun b => B (x i b) + c i b)
  --> n : ℕ  ⊢ D.A m n 0 (r j) (B j)
  induction n using Nat.strong_induction_on generalizing j with
  | _ n ih =>
    --> ih : ∀ m_1 < n, ∀ j < H, D.A m m_1 0 (r j) (B j)
    obtain ⟨-, p, q⟩ := h j hj
    --> p : B j ≤ D.mix (r j) fun b => B (x j b) + c j b
    --> q : ∀ b < D.nK, x j b < H ∧ D.Le (c j b) (r (x j b)) (D.G b (r j))
    exact (a j hj n fun t l b i => (ih t l _ (q b i).1).le (q b i).2 le_rfl).le .rfl (by linarith)

theorem final (h : D.Lim D.e φ) (p : 0 ≤ D.τ 0 + φ) (hb : c * log 2 ≤ log D.β / 16 + D.F) : Lower c := by
  obtain ⟨m, h⟩ := h.exists
  --> m : ℝ;  h : ∀ (n : ℕ), D.A m n 0 D.e φ
  have k (n) : D.Ach n 0 D.e (n * D.F + m) := by
    induction n using Nat.strong_induction_on with | _ n ih => exact (h n ih).mono (by linarith)
  obtain ⟨C, hC⟩ := (eventually_all.2 fun c => (eventually_all_finite (Set.finite_lt_nat D.nN)).2 fun k _ =>
    tendsto_exp_atTop.eventually_ge_atTop (D.X k c 0 D.e)).exists
  --> C : ℝ;  hC : ∀ (i : Bool), ∀ i_1 ∈ {i | i < D.nN}, D.X i_1 i 0 D.e ≤ rexp C
  refine lower_of (C := C - m) D.β0 D.β1 hb fun n s Q q l => ?_
  --> n : ℕ;  s : Bool;  Q : Word n → ℝ;  q : Mass Q;  l : ∑ y, Q y ≤ 1  ⊢ Phi D.β n s Q + ↑n * D.F ≤ C - m
  suffices exp (Phi D.β n s Q + (n * D.F + m)) ≤ 1 * exp C by rw [one_mul, exp_le_exp] at this; /-> this : Phi D.β n s Q + (↑n * D.F + m) ≤ C -/ linarith
  grw [k n s Q q, ← l, sum_mul]
  --> ⊢ (∑ y, Q y * (D.Ex n y).f fun x => D.X x (s ^^ y 0) 0 D.e) ≤ ∑ i, Q i * rexp C
  gcongr with y; /-> y : Word n;  a✝ : y ∈ univ  ⊢ 0 ≤ Q y -/ exact q.1 y
  --> y : Word n;  a✝ : y ∈ univ  ⊢ ((D.Ex n y).f fun x => D.X x (s ^^ y 0) 0 D.e) ≤ rexp C
  grw [(D.Ex n y).mono (hC _), PF.const, Avg.unit, mul_one]

end Dual
end

end

section -- L.Fix



/-! Fixed-point arithmetic. -/
noncomputable section
open Real Finset Numerics

def sg (x : ℕ) : ℝ := x - 2 ^ 54
def ip (n : ℕ) (u v : Vec) : ℝ := ∑ i ∈ range n, u i * v i
def nrm (n : ℕ) (v : Vec) : ℝ := √(∑ i ∈ range n, v i ^ 2)
def Rng (n : ℕ) (f : ℕ → ℕ) : Prop := ∑ k ∈ range n, bad (f k) = 0

variable {n r o a b : ℕ} {f : ℕ → ℕ} {u v w : Vec}

theorem dead (p q : Prop) (a b : ℕ) [Decidable (p ∧ zz0 = 1 ∧ q)] : (if p ∧ zz0 = 1 ∧ q then a else b) = b := by simp [zz0]

theorem nested (n) (g : ℕ → ℕ) : (∑ a ∈ range 2, if 25 * a < n then ∑ b ∈ range 5, if 5 * (5 * a + b) < n then
    ∑ c ∈ range 5, if 5 * (5 * a + b) + c < n then g (5 * (5 * a + b) + c) else 0 else 0 else 0) = ∑ i ∈ range (min n 50), g i := by
  have k (g : ℕ → ℕ) (m) : ∑ i ∈ range (5 * m), g i = ∑ j ∈ range m, ∑ i ∈ range 5, g (5 * j + i) := by
    induction m with
    --> ⊢ ∑ i ∈ range (5 * 0), g i = ∑ j ∈ range 0, ∑ i ∈ range 5, g (5 * j + i)
    | zero => rfl
    --> i : ∑ i ∈ range (5 * m), g i = ∑ j ∈ range m, ∑ i ∈ range 5, g (5 * j + i)
    --> ⊢ ∑ i ∈ range (5 * (m + 1)), g i = ∑ j ∈ range (m + 1), ∑ i ∈ range 5, g (5 * j + i)
    | succ m i => rw [mul_add, sum_range_add, i, sum_range_succ _ m]
  rw [min_comm, ← range_inter_range, ← sum_ite_mem, k _ 10, k _ 2]
  --> ⊢ … = ∑ j ∈ range 2, ∑ i ∈ range 5, ∑ i_1 ∈ range 5, if 5 * (5 * j + i) + i_1 ∈ range n then g (5 * (5 * j + i) + i_1) else 0
  simp only [mem_range]
  --> ⊢ … = ∑ x ∈ range 2, ∑ x_1 ∈ range 5, ∑ x_2 ∈ range 5, if 5 * (5 * x + x_1) + x_2 < n then g (5 * (5 * x + x_1) + x_2) else 0
  refine sum_congr rfl fun a _ => (ite_eq_left_iff.2 fun _ => (sum_eq_zero fun _ _ => if_neg (by omega)).symm).trans ?_
  --> a : ℕ;  x✝ : a ∈ range 2
  --> ⊢ (∑ x ∈ range 5, if 5 * (5 * a + x) < n then ∑ c ∈ range 5, if 5 * (5 * a + x) + c < n then g (5 * (5 * a + x) + c) else 0 else 0) = ∑ x ∈ range 5, ∑ x_1 ∈ range 5, if 5 * (5 * a + x) + x_1 < n then g (5 * (5 * a + x) + x_1) else 0
  exact sum_congr rfl fun b _ => ite_eq_left_iff.2 fun _ => (sum_eq_zero fun _ _ => if_neg (by omega)).symm

theorem dotN_eq : dotN f r o =
    RS r + ∑ i ∈ range (min (ln r) 50), pair (wv (wp r + i)) (f (o + 2 * i)) (f (o + 2 * i + 1)) := by
  simp only [dotN, ↓dead, ← nested, pair]

theorem dotN_dotW : dotN = dotW := by funext f r o; /-> f : ℕ → ℕ;  r o : ℕ  ⊢ dotN f r o = dotW f r o -/ simp only [dotN, dotW, ↓dead]

theorem nD_le : nD ≤ 100 := by decide
theorem nD_pos : 0 < nD := by decide
theorem ip_comm : ip n u v = ip n v u := by simp only [ip, mul_comm]
theorem ip_congr (h : ∀ i < n, v i = w i) : ip n u v = ip n u w := sum_congr rfl fun i m => by rw [h i (mem_range.1 m)]
theorem nrm_nonneg : 0 ≤ nrm n v := sqrt_nonneg _

theorem ite_zero {p : Prop} [Decidable p] : (if p then 0 else 1) = 0 ↔ p := by simp
theorem all_zero : ∑ i ∈ range n, f i = 0 ↔ ∀ i < n, f i = 0 := by simp
theorem Rng.get (h : Rng n f) (i) (l : i < n) : 0 < f i ∧ f i < 36028797018963968 := ite_zero.1 (all_zero.1 h i l)

theorem tsub_sub (a b : ℕ) : ((a - b : ℕ) : ℝ) - (b - a : ℕ) = a - b := by
  rcases le_total a b with h | h <;> simp [h]
theorem tsub_abs (a b : ℕ) : ((a - b + (b - a) : ℕ) : ℝ) = |(a : ℝ) - b| := by
  rcases le_total a b with h | h <;> simp [h, abs_of_nonneg, abs_of_nonpos]
theorem tsub_pos (h : 0 < a - b) : ((a - b : ℕ) : ℝ) = a - b := Nat.cast_sub (by omega)
theorem lt_tsub {x : ℝ} (h : x < (a - b : ℕ)) (p : 0 ≤ x) : x < a - b := by
  rwa [← tsub_pos (Nat.cast_pos.1 (p.trans_lt h))]
theorem mag_eq (x) : mag x = |sg x| := by rw [mag, tsub_abs, sg]; /-> ⊢ |↑x - ↑18014398509481984| = |↑x - 2 ^ 54| -/ norm_num

theorem mq_spec (m x : ℕ) : (mq m x : ℝ) ≤ m * x / 2 ^ 56 ∧ m * x / 2 ^ 56 ≤ (mq m x : ℝ) + 2 := by
  suffices mq m x * 2 ^ 56 ≤ m * x ∧ m * x ≤ (mq m x + 2) * 2 ^ 56 by rify at this; /-> this : ↑(mq m x) * 2 ^ 56 ≤ ↑m * ↑x ∧ ↑m * ↑x ≤ (↑(mq m x) + 2) * 2 ^ 56 -/ constructor <;> linarith
  have e := congrArg₂ (· * ·) (Nat.div_add_mod m 268435456) (Nat.div_add_mod x 268435456)
  --> e : (268435456 * (m / 268435456) + m % 268435456) * (268435456 * (x / 268435456) + x % 268435456) = m * x
  have l := Nat.mul_lt_mul'' (m.mod_lt (y := 268435456) (by simp)) (x.mod_lt (y := 268435456) (by simp))
  --> l : m % 268435456 * (x % 268435456) < 268435456 * 268435456
  rewrite [mq]; split_ifs with z
  --> z : m = 72057594037927936  ⊢ x * 2 ^ 56 ≤ m * x ∧ m * x ≤ (x + 2) * 2 ^ 56
  · clear e l; subst z; /-> ⊢ x * 2 ^ 56 ≤ 72057594037927936 * x ∧ 72057594037927936 * x ≤ (x + 2) * 2 ^ 56 -/ omega
  --> z : ¬m = 72057594037927936
  --> ⊢ (m / 268435456 * (x / 268435456) + (m / 268435456 * (x % 268435456) + m % 268435456 * (x / 268435456)) / 268435456) * 2 ^ 56 ≤ m * x ∧ m * x ≤ (m / 268435456 * (x / 268435456) + (m / 268435456 * (x % 268435456) + m % 268435456 * (x / 268435456)) / 268435456 + 2) * 2 ^ 56
  generalize m / 268435456 = a, m % 268435456 = b, x / 268435456 = c, x % 268435456 = d at *
  --> a b c d : ℕ;  e : (268435456 * a + b) * (268435456 * c + d) = m * x
  --> l : b * d < 268435456 * 268435456
  --> ⊢ (a * c + (a * d + b * c) / 268435456) * 2 ^ 56 ≤ m * x ∧ m * x ≤ (a * c + (a * d + b * c) / 268435456 + 2) * 2 ^ 56
  ring_nf at e ⊢; /-> e : a * c * 72057594037927936 + a * d * 268435456 + b * c * 268435456 + b * d = m * x  ⊢ a * c * 72057594037927936 + (a * d + b * c) / 268435456 * 72057594037927936 ≤ m * x ∧ m * x ≤ 144115188075855872 + a * c * 72057594037927936 + (a * d + b * c) / 268435456 * 72057594037927936 -/ omega

theorem pair_spec (w x y : ℕ) (hx : x < 36028797018963968) (hy : y < 36028797018963968) : ∃ e : ℝ, (0 ≤ e ∧ e ≤ 1) ∧
    pair w x y + e = (((w % 4294967296 : ℕ) - 2 ^ 31) * x + ((w / 4294967296 : ℕ) - 2 ^ 31) * y) / 2 ^ 32 + 2 ^ 55 := by
  suffices ∃ e ≤ 2 ^ 32, 2 ^ 32 * pair w x y + e + 2 ^ 31 * (x + y) = w % 4294967296 * x + w / 4294967296 * y + 2 ^ 87 by
    --> this : ∃ e ≤ 2 ^ 32, 2 ^ 32 * pair w x y + e + 2 ^ 31 * (x + y) = w % 4294967296 * x + w / 4294967296 * y + 2 ^ 87
    obtain ⟨e, l, q⟩ := this
    --> e : ℕ;  l : e ≤ 2 ^ 32
    --> q : 2 ^ 32 * pair w x y + e + 2 ^ 31 * (x + y) = w % 4294967296 * x + w / 4294967296 * y + 2 ^ 87
    generalize w % 4294967296 = a, w / 4294967296 = b at *
    --> a b : ℕ;  q : 2 ^ 32 * pair w x y + e + 2 ^ 31 * (x + y) = a * x + b * y + 2 ^ 87
    --> ⊢ ∃ e, (0 ≤ e ∧ e ≤ 1) ∧ ↑(pair w x y) + e = ((↑a - 2 ^ 31) * ↑x + (↑b - 2 ^ 31) * ↑y) / 2 ^ 32 + 2 ^ 55
    rify at l q
    --> l : ↑e ≤ 2 ^ 32;  q : 2 ^ 32 * ↑(pair w x y) + ↑e + 2 ^ 31 * (↑x + ↑y) = ↑a * ↑x + ↑b * ↑y + 2 ^ 87
    exact ⟨e / 2 ^ 32, ⟨by positivity, by linarith⟩, by linarith⟩
  have h : x + y ≤ 2 ^ 56 := by omega
  simp only [pair, Nat.mod_eq_of_lt hx, Nat.mod_eq_of_lt hy]
  --> ⊢ ∃ e ≤ 2 ^ 32, 2 ^ 32 * ((w % 4294967296 * (x / 268435456) + w / 4294967296 * (y / 268435456) + (w % 4294967296 * (x % 268435456) + w / 4294967296 * (y % 268435456)) / 268435456 + (576460752303423488 - 8 * (x + y))) / 16) + e + 2 ^ 31 * (x + y) = …
  generalize w % 4294967296 = a, w / 4294967296 = b
  --> a b : ℕ
  --> ⊢ ∃ e ≤ 2 ^ 32, 2 ^ 32 * ((a * (x / 268435456) + b * (y / 268435456) + (a * (x % 268435456) + b * (y % 268435456)) / 268435456 + (576460752303423488 - 8 * (x + y))) / 16) + e + 2 ^ 31 * (x + y) = a * x + b * y + 2 ^ 87
  have e (a x : ℕ) : a * x = 268435456 * (a * (x / 268435456)) + a * (x % 268435456) := by
    rw [mul_left_comm, ← mul_add, Nat.div_add_mod]
  rw [e a x, e b y]
  --> ⊢ ∃ e ≤ 2 ^ 32, … = 268435456 * (a * (x / 268435456)) + a * (x % 268435456) + (268435456 * (b * (y / 268435456)) + b * (y % 268435456)) + 2 ^ 87
  generalize a * (x / 268435456) = p, a * (x % 268435456) = q, b * (y / 268435456) = r, b * (y % 268435456) = s
  --> p q r s : ℕ
  --> ⊢ ∃ e ≤ 2 ^ 32, 2 ^ 32 * ((p + r + (q + s) / 268435456 + (576460752303423488 - 8 * (x + y))) / 16) + e + 2 ^ 31 * (x + y) = 268435456 * p + q + (268435456 * r + s) + 2 ^ 87
  obtain ⟨t, ht⟩ := Nat.exists_eq_add_of_le h
  --> t : ℕ;  ht : 2 ^ 56 = x + y + t
  rw [show 576460752303423488 - 8 * (x + y) = 8 * t by omega]
  --> ⊢ ∃ e ≤ 2 ^ 32, 2 ^ 32 * ((p + r + (q + s) / 268435456 + 8 * t) / 16) + e + 2 ^ 31 * (x + y) = …
  refine ⟨(p + r + (q + s) / 268435456 + 8 * t) % 16 * 2 ^ 28 + (q + s) % 268435456, by omega, ?_⟩
  --> ⊢ … + ((p + r + (q + s) / 268435456 + 8 * t) % 16 * 2 ^ 28 + (q + s) % 268435456) + 2 ^ 31 * (x + y) = …
  linarith only [ht, Nat.div_add_mod (q + s) 268435456, Nat.div_add_mod (p + r + (q + s) / 268435456 + 8 * t) 16]

theorem less_spec {v c r : ℕ} (h : 0 < less v c r) : |sg v - c / 2 ^ 56 * sg r - sg (less v c r)| ≤ 2 := by
  simp only [less] at h
  --> h : 0 < v + mq c (18014398509481984 - r) - mq c (r - 18014398509481984)
  simp only [less, sg, tsub_pos h, Nat.cast_add, abs_le]
  --> ⊢ -2 ≤ ↑v - 2 ^ 54 - ↑c / 2 ^ 56 * (↑r - 2 ^ 54) - (↑v + ↑(mq c (18014398509481984 - r)) - ↑(mq c (r - 18014398509481984)) - 2 ^ 54) ∧ ↑v - 2 ^ 54 - ↑c / 2 ^ 56 * (↑r - 2 ^ 54) - (↑v + ↑(mq c (18014398509481984 - r)) - ↑(mq c (r - 18014398509481984)) - 2 ^ 54) ≤ 2
  have := congrArg ((c : ℝ) * ·) (tsub_sub r 18014398509481984)
  --> this : ↑c * (↑(r - 18014398509481984) - ↑(18014398509481984 - r)) = ↑c * (↑r - ↑18014398509481984)
  push_cast at this
  --> this : ↑c * (↑(r - 18014398509481984) - ↑(18014398509481984 - r)) = ↑c * (↑r - 18014398509481984)
  constructor <;> linarith [mq_spec c (r - 18014398509481984), mq_spec c (18014398509481984 - r)]

theorem ystep_spec {k c a i x d : ℕ} (h : 0 < ystep k c a i x d) (l : yi k ≤ 17592186044416) :
    |sg (ystep k c a i x d) - (1 + yi k / 2 ^ 44) * (yg a * fac c * sg x + ys a * fac (1 - c) * (d - 2 ^ 62)) / 2 ^ 56 -
      (if i = 0 then 5670 else 0)| ≤ 10 := by
  simp only [ystep, ↓dead] at h
  --> h : 0 < (18014398509481984 + if i = 0 then 5670 else 0) + mq ((17592186044416 + yi k) * 4096) (mq (yg a * if c = 0 then 1048576 else bet) (x - 18014398509481984) + mq (ys a * if 1 - c = 0 then 1048576 else bet) (d - 4611686018427387904)) - mq ((17592186044416 + yi k) * 4096) (mq (yg a * if c = 0 then 1048576 else bet) (18014398509481984 - x) + mq (ys a * if 1 - c = 0 then 1048576 else bet) (4611686018427387904 - d))
  simp only [ystep, ↓dead, fac, sg, tsub_pos h, ← Nat.cast_mul]
  generalize yg a * (_ : ℕ) = p, ys a * (_ : ℕ) = q, e : (17592186044416 + yi k) * 4096 = m
  --> p q m : ℕ;  e : (17592186044416 + yi k) * 4096 = m
  --> ⊢ |↑((18014398509481984 + if i = 0 then 5670 else 0) + mq m (mq p (x - 18014398509481984) + mq q (d - 4611686018427387904))) - ↑(mq m (mq p (18014398509481984 - x) + mq q (4611686018427387904 - d))) - 2 ^ 54 - (1 + ↑(yi k) / 2 ^ 44) * (↑p * (↑x - 2 ^ 54) + ↑q * (↑d - 2 ^ 62)) / 2 ^ 56 - if i = 0 then 5670 else 0| ≤ 10
  rify at e l
  --> e : (17592186044416 + ↑(yi k)) * 4096 = ↑m;  l : ↑(yi k) ≤ 17592186044416
  have s (u v : ℕ) : (mq m (mq p u + mq q v) : ℝ) ≤ m * (p * u + q * v) / 2 ^ 112 ∧
      m * (p * u + q * v) / 2 ^ 112 ≤ (mq m (mq p u + mq q v) : ℝ) + 10 := by
    obtain ⟨a, b⟩ := mq_spec m (mq p u + mq q v)
    --> h : 0 < … + mq ((17592186044416 + yi k) * 4096) (mq (yg a✝ * if c = 0 then 1048576 else bet) (x - 18014398509481984) + mq (ys a✝ * if 1 - c = 0 then 1048576 else bet) (d - 4611686018427387904)) - mq ((17592186044416 + yi k) * 4096) (mq (yg a✝ * if c = 0 then 1048576 else bet) (18014398509481984 - x) + mq (ys a✝ * if 1 - c = 0 then 1048576 else bet) (4611686018427387904 - d))
    --> a : ↑(mq m (mq p u + mq q v)) ≤ ↑m * ↑(mq p u + mq q v) / 2 ^ 56
    --> b : ↑m * ↑(mq p u + mq q v) / 2 ^ 56 ≤ ↑(mq m (mq p u + mq q v)) + 2
    grw [Nat.cast_add, (mq_spec p u).1, (mq_spec q v).1] at a
    --> a : ↑(mq m (mq p u + mq q v)) ≤ ↑m * (↑p * ↑u / 2 ^ 56 + ↑q * ↑v / 2 ^ 56) / 2 ^ 56
    grw [Nat.cast_add, ← sub_le_iff_le_add.2 (mq_spec p u).2, ← sub_le_iff_le_add.2 (mq_spec q v).2] at b
    --> b : ↑m * (↑p * ↑u / 2 ^ 56 - 2 + (↑q * ↑v / 2 ^ 56 - 2)) / 2 ^ 56 ≤ ↑(mq m (mq p u + mq q v)) + 2
    constructor <;> linarith only [a, b, e, l]
  have := congrArg₂ (fun u v : ℝ => m * (p * u + q * v)) (tsub_sub x 18014398509481984) (tsub_sub d 4611686018427387904)
  --> this : ↑m * (↑p * (↑(x - 18014398509481984) - ↑(18014398509481984 - x)) + ↑q * (↑(d - 4611686018427387904) - ↑(4611686018427387904 - d))) = ↑m * (↑p * (↑x - ↑18014398509481984) + ↑q * (↑d - ↑4611686018427387904))
  rw [show (1 + yi k / 2 ^ 44 : ℝ) = m / 2 ^ 56 by linarith only [e], abs_le]
  --> ⊢ (-10 ≤ … - ↑m / 2 ^ 56 * … / 2 ^ 56 - if i = 0 then 5670 else 0) ∧ (↑((18014398509481984 + if i = 0 then 5670 else 0) + mq m (mq p (x - 18014398509481984) + mq q (d - 4611686018427387904))) - ↑(mq m (mq p (18014398509481984 - x) + mq q (4611686018427387904 - d))) - 2 ^ 54 - ↑m / 2 ^ 56 * (↑p * (↑x - 2 ^ 54) + ↑q * (↑d - 2 ^ 62)) / 2 ^ 56 - if i = 0 then 5670 else 0) ≤ 10
  push_cast at this ⊢
  --> this : … = ↑m * (↑p * (↑x - 18014398509481984) + ↑q * (↑d - 4611686018427387904))
  --> ⊢ (-10 ≤ … + ↑(mq m …) - … - 2 ^ 54 - … - if i = 0 then 5670 else 0) ∧ (… + ↑(mq m …) - … - 2 ^ 54 - … - if i = 0 then 5670 else 0) ≤ 10
  constructor <;> linarith only [this, s (x - 18014398509481984) (d - 4611686018427387904),
    s (18014398509481984 - x) (4611686018427387904 - d)]

theorem xstep_spec {z k d : ℕ} (h : 0 < xstep z k d) :
    |z / 2 ^ 56 * (d - 2 ^ 62) - sg (xstep z k d) - (if k = 0 then ((z / 35184372088832 : ℕ) : ℝ) + 64 else 0)| ≤ 2 := by
  simp only [xstep] at h
  --> h : 0 < 18014398509481984 + mq z (d - 4611686018427387904) - (mq z (4611686018427387904 - d) + if k = 0 then z / 35184372088832 + 64 else 0)
  simp only [xstep, sg, tsub_pos h, abs_le]
  have := congrArg ((z : ℝ) * ·) (tsub_sub d 4611686018427387904)
  --> this : ↑z * (↑(d - 4611686018427387904) - ↑(4611686018427387904 - d)) = ↑z * (↑d - ↑4611686018427387904)
  --> ⊢ (long)
  push_cast at this ⊢
  --> this : ↑z * (↑(d - 4611686018427387904) - ↑(4611686018427387904 - d)) = ↑z * (↑d - 4611686018427387904)
  --> ⊢ (long)
  constructor <;> linarith only [this, mq_spec z (d - 4611686018427387904), mq_spec z (4611686018427387904 - d)]

theorem squares (p : 0 < a) (h : ∀ i < n, |v i| ≤ f i) :
    ∑ i ∈ range n, v i ^ 2 ≤ (∑ i ∈ range n, (f i / a + 1) * (f i / a + 1) : ℕ) * (a : ℝ) ^ 2 := by
  push_cast; rw [sum_mul]; gcongr with i m
  --> i : ℕ;  m : i ∈ range n  ⊢ v i ^ 2 ≤ (↑(f i / a) + 1) * (↑(f i / a) + 1) * ↑a ^ 2
  grw [← sq, ← div_up, ← sq_abs, h i (mem_range.1 m)]; apply le_of_eq; /-> ⊢ ↑(f i) ^ 2 = (↑(f i) / ↑a) ^ 2 * ↑a ^ 2 -/ field

theorem nrm_le (p : 0 < a) (h : ∀ i < n, |v i| ≤ f i) :
    nrm n v ≤ √((∑ i ∈ range n, (f i / a + 1) * (f i / a + 1) : ℕ) + 1 / 3) * a := by
  grw [nrm, squares p h, sqrt_mul (Nat.cast_nonneg _), sqrt_sq a.cast_nonneg]; gcongr; /-> ⊢ ↑(∑ i ∈ range n, (f i / a + 1) * (f i / a + 1)) ≤ ↑(∑ i ∈ range n, (f i / a + 1) * (f i / a + 1)) + 1 / 3 -/ simp

theorem root2_spec (f : ℕ → ℕ) (e : ∀ k < n, |v k - (f k - 2 ^ 62)| ≤ 256) : nrm n v ≤ root2 (∑ k ∈ range n, mag2 (f k)) := by
  simp only [root2, mag2]
  --> ⊢ nrm n v ≤ √(↑(∑ k ∈ range n, ((f k - 4611686018427387904 + (4611686018427387904 - f k) + 256) / 1073741824 + 1) * ((f k - 4611686018427387904 + (4611686018427387904 - f k) + 256) / 1073741824 + 1)) + 1 / 3) * 1073741824
  grw [nrm_le (a := 1073741824) (f := fun k => f k - 4611686018427387904 + (4611686018427387904 - f k) + 256)
    (by simp) fun k l => by rw [Nat.cast_add, tsub_abs]; have := e k l; push_cast; /-> k : ℕ;  l : k < n;  this : |v k - (↑(f k) - 2 ^ 62)| ≤ 256  ⊢ |v k| ≤ |↑(f k) - 4611686018427387904| + 256 -/ grind only [= abs.eq_1, = max_def],
    Nat.cast_ofNat]

theorem root_sq (l : b ≤ 268435456) (h : a < b * b) : root a < (b * 131072 : ℕ) := by
  rw [root, if_pos (by nlinarith)]; push_cast; gcongr
  --> ⊢ √(↑a + 1 / 3) < ↑b
  replace h := Nat.succ_le_of_lt h
  --> h : a.succ ≤ b * b
  rify at h; rw [sqrt_lt (by positivity) (by simp)]; /-> h : ↑a + 1 ≤ ↑b * ↑b  ⊢ ↑a + 1 / 3 < ↑b ^ 2 -/ linarith

theorem root_lt (h : root a < 4611686018427387904) : a < 72057594037927936 := by
  by_contra c; rw [root, if_neg c] at h; /-> h : 9223372036854775808 < 4611686018427387904;  c : ¬a < 72057594037927936  ⊢ False -/ linarith

theorem root_spec (h : root (∑ k ∈ range n, sqr (f k)) < 4611686018427387904)
    (e : ∀ k < n, |v k - (f k - 2 ^ 62)| ≤ 256) : nrm n v ≤ root (∑ k ∈ range n, sqr (f k)) := by
  have l := root_lt h
  --> l : ∑ k ∈ range n, sqr (f k) < 72057594037927936
  grw [root, if_pos l, nrm_le (a := 131072) (f := fun k => f k - 4611686018427387904 + (4611686018427387904 - f k) + 256)
    (by simp) fun k l => by rw [Nat.cast_add, tsub_abs]; have := e k l; push_cast; grind only [= abs.eq_1, = max_def],
    Nat.cast_ofNat]
  --> ⊢ √(↑(∑ i ∈ range n, ((f i - 4611686018427387904 + (4611686018427387904 - f i) + 256) / 131072 + 1) * ((f i - 4611686018427387904 + (4611686018427387904 - f i) + 256) / 131072 + 1)) + 1 / 3) * 131072 ≤ √(↑(∑ k ∈ range n, sqr (f k)) + 1 / 3) * 131072
  gcongr 5 with k m
  --> k : ℕ;  m : k ∈ range n
  --> ⊢ ((f k - 4611686018427387904 + (4611686018427387904 - f k) + 256) / 131072 + 1) * ((f k - 4611686018427387904 + (4611686018427387904 - f k) + 256) / 131072 + 1) ≤ sqr (f k)
  have := (single_le_sum (by simp) m).trans_lt l
  --> this : sqr (f k) < 72057594037927936
  simp only [sqr, min_def] at this ⊢
  --> this : ((if 268435456 ≤ (f k - 4611686018427387904 + (4611686018427387904 - f k) + 256) / 131072 + 1 then 268435456 else (f k - 4611686018427387904 + (4611686018427387904 - f k) + 256) / 131072 + 1) * if 268435456 ≤ (f k - 4611686018427387904 + (4611686018427387904 - f k) + 256) / 131072 + 1 then 268435456 else (f k - 4611686018427387904 + (4611686018427387904 - f k) + 256) / 131072 + 1) < 72057594037927936
  --> ⊢ … ≤ (if 268435456 ≤ (f k - 4611686018427387904 + (4611686018427387904 - f k) + 256) / 131072 + 1 then 268435456 else (f k - 4611686018427387904 + (4611686018427387904 - f k) + 256) / 131072 + 1) * if 268435456 ≤ (f k - 4611686018427387904 + (4611686018427387904 - f k) + 256) / 131072 + 1 then 268435456 else (f k - 4611686018427387904 + (4611686018427387904 - f k) + 256) / 131072 + 1
  split_ifs at this ⊢ <;> omega

variable [H : Fact Facts]

theorem cf_le (h : r < nR) (i) : cf r i ≤ 4294967296 := by
  have := fWord r h (i / 2)
  --> this : i / 2 < ln r → wv (wp r + i / 2) / 4294967296 < 4294967296
  simp only [cf]; /-> ⊢ (if 2 * ln r ≤ i then 2147483648 else if i % 2 = 0 then wv (wp r + i / 2) % 4294967296 else wv (wp r + i / 2) / 4294967296) ≤ 4294967296 -/ split_ifs <;> omega

theorem ip_close {e : ℝ} (h : r < nR) (l : n ≤ nD) (p : 0 ≤ e) (c : ∀ i < n, |u i - v i| ≤ e) :
    |ip n (co r) u - ip n (co r) v| ≤ 80 * e := by
  simp only [ip, ← sum_sub_distrib, ← mul_sub]
  --> ⊢ |∑ x ∈ range n, co r x * (u x - v x)| ≤ 80 * e
  grw [abs_sum_le_sum_abs, sum_le_card_nsmul _ _ (1 / 2 * e), card_range, nsmul_eq_mul, l, nD_le]
  --> ⊢ ↑100 * (1 / 2 * e) ≤ 80 * e
  · push_cast; /-> ⊢ 100 * (1 / 2 * e) ≤ 80 * e -/ linarith
  --> ⊢ ∀ x ∈ range n, |co r x * (u x - v x)| ≤ 1 / 2 * e
  intro i m
  --> i : ℕ;  m : i ∈ range n  ⊢ |co r i * (u i - v i)| ≤ 1 / 2 * e
  grw [abs_mul, c i (mem_range.1 m)]; gcongr
  --> ⊢ |co r i| ≤ 1 / 2
  have := cf_le h i
  --> this : cf r i ≤ 4294967296
  rify at this
  --> this : ↑(cf r i) ≤ 4294967296
  rw [co, abs_le]; /-> ⊢ -(1 / 2) ≤ (↑(cf r i) - 2147483648) / 4294967296 ∧ (↑(cf r i) - 2147483648) / 4294967296 ≤ 1 / 2 -/ constructor <;> linarith [(cf r i).cast_nonneg (α := ℝ)]

theorem dot_spec (h : r < nR ∧ 2 * ln r ≤ n) (l : n ≤ nD) (g : Rng n fun i => f (o + i)) :
    dotN f r o - 2 ^ 62 ≤ ip n (co r) (fun i => sg (f (o + i))) ∧
      ip n (co r) (fun i => sg (f (o + i))) ≤ dotN f r o - 2 ^ 62 + 50 := by
  have s : ln r ≤ 50 := by grind [nD_le]
  rw [ip, eventually_constant_sum (fun i (l : 2 * ln r ≤ i) => by simp [co, cf, l]) h.2, dotN_eq, min_eq_left s,
    Nat.cast_add, RS, Nat.cast_sub]
  swap
  --> ⊢ ∑ i ∈ range (2 * ln r), (9007199254740992 + 4194304 * cf r i) ≤ 4611686018427387904
  · grw [sum_le_card_nsmul _ _ (3 * 2 ^ 53) fun i _ => by grind [cf_le h.1 i], card_range, smul_eq_mul]; /-> ⊢ 2 * ln r * (3 * 2 ^ 53) ≤ 4611686018427387904 -/ omega
  push_cast
  suffices ∀ x : ℝ, x = ∑ i ∈ range (2 * ln r), (co r i * sg (f (o + i)) + (9007199254740992 + 4194304 * cf r i)) -
      ∑ i ∈ range (ln r), (pair (wv (wp r + i)) (f (o + 2 * i)) (f (o + 2 * i + 1)) : ℝ) → 0 ≤ x ∧ x ≤ ln r by
    --> this : ∀ (x : ℝ), x = ∑ i ∈ range (2 * ln r), (co r i * sg (f (o + i)) + (9007199254740992 + 4194304 * ↑(cf r i))) - ∑ i ∈ range (ln r), ↑(pair (wv (wp r + i)) (f (o + 2 * i)) (f (o + 2 * i + 1))) → 0 ≤ x ∧ x ≤ ↑(ln r)
    --> ⊢ (long)
    have := this _ rfl
    --> this : 0 ≤ … ∧ ∑ i ∈ range (2 * ln r), (co r i * sg (f (o + i)) + (9007199254740992 + 4194304 * ↑(cf r i))) - ∑ i ∈ range (ln r), ↑(pair (wv (wp r + i)) (f (o + 2 * i)) (f (o + 2 * i + 1))) ≤ ↑(ln r)
    --> ⊢ (long)
    rify at s; rw [sum_add_distrib] at this; /-> this : 0 ≤ ∑ x ∈ range (2 * ln r), co r x * sg (f (o + x)) + ∑ x ∈ range (2 * ln r), (9007199254740992 + 4194304 * ↑(cf r x)) - … ∧ ∑ x ∈ range (2 * ln r), co r x * sg (f (o + x)) + ∑ x ∈ range (2 * ln r), (9007199254740992 + 4194304 * ↑(cf r x)) - … ≤ ↑(ln r);  s : ↑(ln r) ≤ 50  ⊢ (long) -/ constructor <;> linarith
  rintro _ rfl
  --> ⊢ 0 ≤ … ∧ ∑ i ∈ range (2 * ln r), (co r i * sg (f (o + i)) + (9007199254740992 + 4194304 * ↑(cf r i))) - ∑ i ∈ range (ln r), ↑(pair (wv (wp r + i)) (f (o + 2 * i)) (f (o + 2 * i + 1))) ≤ ↑(ln r)
  have k {n} {v : Vec} (h : ∀ i ∈ range n, 0 ≤ v i ∧ v i ≤ 1) : 0 ≤ ∑ i ∈ range n, v i ∧ ∑ i ∈ range n, v i ≤ n :=
    ⟨sum_nonneg fun i m => (h i m).1, by simpa using sum_le_sum fun i m => (h i m).2⟩
  rw [sum_range_two_mul, ← sum_sub_distrib]
  refine k fun i m => ?_
  --> i : ℕ;  m : i ∈ range (ln r)
  --> ⊢ 0 ≤ co r (2 * i) * sg (f (o + 2 * i)) + (9007199254740992 + 4194304 * ↑(cf r (2 * i))) + (co r (2 * i + 1) * sg (f (o + (2 * i + 1))) + (9007199254740992 + 4194304 * ↑(cf r (2 * i + 1)))) - … ∧ co r (2 * i) * sg (f (o + 2 * i)) + (9007199254740992 + 4194304 * ↑(cf r (2 * i))) + (co r (2 * i + 1) * sg (f (o + (2 * i + 1))) + (9007199254740992 + 4194304 * ↑(cf r (2 * i + 1)))) - … ≤ 1
  rw [mem_range] at m
  --> m : i < ln r
  obtain ⟨e, p, q⟩ := pair_spec (wv (wp r + i)) (f (o + 2 * i)) (f (o + (2 * i + 1)))
    (g.get _ (by omega)).2 (g.get _ (by omega)).2
  --> e : ℝ;  p : 0 ≤ e ∧ e ≤ 1
  --> q : ↑(pair (wv (wp r + i)) (f (o + 2 * i)) (f (o + (2 * i + 1)))) + e = ((↑(wv (wp r + i) % 4294967296) - 2 ^ 31) * ↑(f (o + 2 * i)) + (↑(wv (wp r + i) / 4294967296) - 2 ^ 31) * ↑(f (o + (2 * i + 1)))) / 2 ^ 32 + 2 ^ 55
  simp (disch := omega) only [co, cf, if_pos, if_neg, sg, show 2 * i / 2 = i by omega, show (2 * i + 1) / 2 = i by omega,
    add_assoc o]
  constructor <;> linarith

end

end

section -- L.Norm


/-! Norms from 28 bits of a vector. -/
noncomputable section
open Real Finset Numerics

def unitN (n : ℕ) (f : ℕ → ℕ) : ℕ := (∑ k ∈ range n, mag (f k)) / 134217728 + 1
def coarse (n u : ℕ) (f : ℕ → ℕ) (i : ℕ) : ℕ := if i < n then shrink (f i) u else 134217728
def normN (r n : ℕ) (f : ℕ → ℕ) : ℕ := normV r n (unitN n f) (coarse n (unitN n f) f)

def blockN (g : ℕ → ℕ) (r j : ℕ) : ℕ := if 6 * j < ln r then
  (∑ i ∈ range 6, (WQ ((r * 42 + 6 * j) % 4294967296 + i) % 4294967296 * (g (2 * (6 * j + i)) % 268435456) +
    WQ ((r * 42 + 6 * j) % 4294967296 + i) / 4294967296 * (g (2 * (6 * j + i) + 1) % 268435456)) +
    2147483648 * (3221225472 - ∑ i ∈ range 6, (g (2 * (6 * j + i)) + g (2 * (6 * j + i) + 1)))) / 8 else 864691128455135232

variable {r n u : ℕ} {f g : ℕ → ℕ} {v : Vec}

theorem normV_eq : normV r n u g = if r + n < 1048576 then
    ∑ k ∈ range n, square (size (r + k) u (∑ j ∈ range 7, blockN g (r + k) j)) else 72057594037927936 := by
  unfold normV norm2 block offset
  simp only [↓dead, blockN, sum_range_succ, sum_range_zero, zero_add, Nat.reduceMul, Nat.reduceAdd]

theorem block_spec (l : r < 1048576) (h : ∀ i, g i < 268435456) (j) (s : j < 7) :
    |(8 : ℝ) * blockN g r j - ∑ i ∈ range 12, ((cf r (12 * j + i) - 2 ^ 31 : ℝ) * g (12 * j + i) + 2 ^ 59)| ≤ (8 : ℝ) := by
  rewrite [blockN]; split_ifs with z; swap
  --> z : ¬6 * j < ln r
  --> ⊢ |8 * ↑864691128455135232 - ∑ i ∈ range 12, ((↑(cf r (12 * j + i)) - 2 ^ 31) * ↑(g (12 * j + i)) + 2 ^ 59)| ≤ 8
  · rewrite [sum_congr rfl fun i _ => by rw [cf, if_pos (by omega)]]; /-> ⊢ |8 * ↑864691128455135232 - ∑ i ∈ range 12, ((↑2147483648 - 2 ^ 31) * ↑(g (12 * j + i)) + 2 ^ 59)| ≤ 8 -/ norm_num
  --> z : 6 * j < ln r
  --> ⊢ |8 * ↑((∑ i ∈ range 6, (WQ ((r * 42 + 6 * j) % 4294967296 + i) % 4294967296 * (g (2 * (6 * j + i)) % 268435456) + WQ ((r * 42 + 6 * j) % 4294967296 + i) / 4294967296 * (g (2 * (6 * j + i) + 1) % 268435456)) + 2147483648 * (3221225472 - ∑ i ∈ range 6, (g (2 * (6 * j + i)) + g (2 * (6 * j + i) + 1)))) / 8) - …| ≤ 8
  have w (i) (s : i < 42) : WQ (r * 42 + i) % 4294967296 = cf r (2 * i) ∧
      WQ (r * 42 + i) / 4294967296 = cf r (2 * i + 1) := by
    have : cf r (2 * i) < 4294967296 := by rewrite [cf]; /-> ⊢ (if 2 * ln r ≤ 2 * i then 2147483648 else if 2 * i % 2 = 0 then wv (wp r + 2 * i / 2) % 4294967296 else wv (wp r + 2 * i / 2) / 4294967296) < 4294967296 -/ split_ifs <;> omega
    rewrite [WQ, show (r * 42 + i) / 42 = r by omega, Nat.mul_add_mod_of_lt s]
    --> ⊢ (cf r (2 * i) + 4294967296 * cf r (2 * i + 1)) % 4294967296 = cf r (2 * i) ∧ (cf r (2 * i) + 4294967296 * cf r (2 * i + 1)) / 4294967296 = cf r (2 * i + 1)
    omega
  rewrite [sum_congr rfl fun i m => by
    --> i : ℕ;  m : i ∈ range 6  ⊢ … + … = ?m.332 i
    have := w (6 * j + i) (by have := mem_range.1 m; /-> this : i < 6  ⊢ 6 * j + i < 42 -/ omega)
    --> this : WQ (r * 42 + (6 * j + i)) % 4294967296 = cf r (2 * (6 * j + i)) ∧ WQ (r * 42 + (6 * j + i)) / 4294967296 = cf r (2 * (6 * j + i) + 1)
    rw [Nat.mod_eq_of_lt (a := r * 42 + 6 * j) (by omega), add_assoc, this.1, this.2, Nat.mod_eq_of_lt (h _), Nat.mod_eq_of_lt (h _)]]
  --> ⊢ |8 * ↑((∑ i ∈ range 6, (cf r (2 * (6 * j + i)) * g (2 * (6 * j + i)) + cf r (2 * (6 * j + i) + 1) * g (2 * (6 * j + i) + 1)) + …) / 8) - …| ≤ 8
  have k (x : ℕ) (y : ℝ) (e : x = y) : |8 * (x / 8 : ℕ) - y| ≤ (8 : ℝ) := by
    have a := div_up x 8
    --> a : ↑x / ↑8 ≤ ↑(x / 8) + 1
    have b := Nat.cast_div_le (α := ℝ) (m := x) (n := 8)
    --> b : ↑(x / 8) ≤ ↑x / ↑8
    push_cast at a b; rw [abs_le]; /-> a : ↑x / 8 ≤ ↑(x / 8) + 1;  b : ↑(x / 8) ≤ ↑x / 8  ⊢ -8 ≤ 8 * ↑(x / 8) - y ∧ 8 * ↑(x / 8) - y ≤ 8 -/ constructor <;> linarith only [a, b, e]
  apply k
  --> ⊢ ↑(∑ i ∈ range 6, (cf r (2 * (6 * j + i)) * g (2 * (6 * j + i)) + cf r (2 * (6 * j + i) + 1) * g (2 * (6 * j + i) + 1)) + 2147483648 * (3221225472 - ∑ i ∈ range 6, (g (2 * (6 * j + i)) + g (2 * (6 * j + i) + 1)))) = ∑ i ∈ range 12, ((↑(cf r (12 * j + i)) - 2 ^ 31) * ↑(g (12 * j + i)) + 2 ^ 59)
  rewrite [Nat.cast_add, Nat.cast_mul, Nat.cast_sub ((sum_le_sum fun i _ => Nat.add_le_add (h _).le (h _).le).trans (by simp))]
  --> ⊢ ↑(∑ i ∈ range 6, …) + ↑2147483648 * (↑3221225472 - ↑(∑ i ∈ range 6, …)) = …
  simp only [sum_range_succ, sum_range_zero, mul_add 2, ← mul_assoc, add_assoc, Nat.reduceMul, Nat.reduceAdd]
  push_cast; ring

theorem size_aux {u t S E A I Z M : ℝ} (p : 0 ≤ u) (a : |8 * t - S| ≤ (8 : ℝ) * 7) (b : |E| ≤ 8 * (A - 7) * u)
    (c : 2 ^ 32 * I + 8 * u * Z = E + u * S) (m : (|t - Z| + A) * (16384 * u) / 2 ^ 56 ≤ M + 2) : |I| + 256 ≤ 8192 * (M + 3) := by
  have U {x y : ℝ} (h : x ≤ y) : u * x ≤ u * y := mul_le_mul_of_nonneg_left h p
  rewrite [← le_sub_iff_add_le]; rewrite [abs_le] at a b ⊢
  --> a : -(8 * 7) ≤ 8 * t - S ∧ 8 * t - S ≤ 8 * 7;  b : -(8 * (A - 7) * u) ≤ E ∧ E ≤ 8 * (A - 7) * u
  --> ⊢ -(8192 * (M + 3) - 256) ≤ I ∧ I ≤ 8192 * (M + 3) - 256
  constructor <;> linarith only [U a.1, U a.2, b, c, m, U (le_abs_self (t - Z)), U (neg_le_abs (t - Z))]

theorem size_aux2 {t A Z : ℕ} {S E I : ℝ} (a : |8 * t - S| ≤ (8 : ℝ) * (7 : ℕ)) (b : |E| ≤ (8 : ℝ) * (A - 7) * u)
    (c : 2 ^ 32 * I + 8 * u * Z = E + u * S) : |I| + 256 ≤ (8192 : ℝ) * (mq (t - Z + (Z - t) + A) (16384 * u) + 3 : ℕ) := by
  have m := (mq_spec (t - Z + (Z - t) + A) (16384 * u)).2
  --> m : ↑(t - Z + (Z - t) + A) * ↑(16384 * u) / 2 ^ 56 ≤ ↑(mq (t - Z + (Z - t) + A) (16384 * u)) + 2
  rewrite [Nat.cast_add, tsub_abs, Nat.cast_mul, Nat.cast_ofNat] at m
  --> m : (|↑t - ↑Z| + ↑A) * (16384 * ↑u) / 2 ^ 56 ≤ ↑(mq (t - Z + (Z - t) + A) (16384 * u)) + 2
  rewrite [Nat.cast_add, Nat.cast_ofNat]
  --> ⊢ |I| + 256 ≤ 8192 * (↑(mq (t - Z + (Z - t) + A) (16384 * u)) + 3)
  exact size_aux u.cast_nonneg a b c m

theorem size_eq (t) : size r u t = mq (t - RZ r + (RZ r - t) + RA r) (16384 * u) + 3 := by
  rewrite [Numerics.size]; simp only [↓dead]

theorem size_spec (l : r < 1048576) (h : ∀ i, g i < 268435456) (e : ∀ i, |v i - u * (g i - 2 ^ 27)| ≤ (u : ℝ)) :
    |ip 84 (co r) v| + 256 ≤ 8192 * size r u (∑ j ∈ range 7, blockN g r j) := by
  have a (m) (s : m ≤ 7) : |(8 : ℝ) * (∑ j ∈ range m, blockN g r j : ℕ) -
      ∑ i ∈ range (12 * m), ((cf r i - 2 ^ 31 : ℝ) * g i + 2 ^ 59)| ≤ (8 : ℝ) * m := by
    induction m with
    --> s : 0 ≤ 7
    --> ⊢ |8 * ↑(∑ j ∈ range 0, blockN g r j) - ∑ i ∈ range (12 * 0), ((↑(cf r i) - 2 ^ 31) * ↑(g i) + 2 ^ 59)| ≤ 8 * ↑0
    | zero => simp
    | succ m i =>
      --> i : m ≤ 7 → |8 * ↑(∑ j ∈ range m, blockN g r j) - ∑ i ∈ range (12 * m), ((↑(cf r i) - 2 ^ 31) * ↑(g i) + 2 ^ 59)| ≤ 8 * ↑m
      --> s : m + 1 ≤ 7
      --> ⊢ |8 * ↑(∑ j ∈ range (m + 1), blockN g r j) - ∑ i ∈ range (12 * (m + 1)), …| ≤ 8 * ↑(m + 1)
      rewrite [sum_range_succ, mul_add, mul_one, sum_range_add, Nat.cast_add, Nat.cast_succ, abs_le]
      constructor <;> linarith only [abs_le.1 (i (by omega)), abs_le.1 (block_spec l h m s)]
  replace a := a 7 le_rfl
  --> a : |8 * ↑(∑ j ∈ range 7, blockN g r j) - ∑ i ∈ range (12 * 7), ((↑(cf r i) - 2 ^ 31) * ↑(g i) + 2 ^ 59)| ≤ 8 * ↑7
  rewrite [show 12 * 7 = 84 by rfl] at a
  --> a : |8 * ↑(∑ j ∈ range 7, blockN g r j) - ∑ i ∈ range 84, ((↑(cf r i) - 2 ^ 31) * ↑(g i) + 2 ^ 59)| ≤ 8 * ↑7
  generalize ∑ j ∈ range 7, blockN g r j = t at a ⊢
  --> t : ℕ;  a : |8 * ↑t - ∑ i ∈ range 84, ((↑(cf r i) - 2 ^ 31) * ↑(g i) + 2 ^ 59)| ≤ 8 * ↑7
  --> ⊢ |ip 84 (co r) v| + 256 ≤ 8192 * ↑(size r u t)
  have b : |∑ i ∈ range 84, (cf r i - 2147483648 : ℝ) * (v i - u * (g i - 2 ^ 27))| ≤ (8 : ℝ) * (RA r - 7) * u := by
    grw [abs_sum_le_sum_abs, sum_le_sum fun i _ => (abs_mul _ _).trans_le (mul_le_mul_of_nonneg_left (e i) (abs_nonneg _)), ← sum_mul,
      RA, Nat.cast_add, Nat.cast_add, Nat.cast_one, ← div_up, Nat.cast_sum]
    --> ⊢ (∑ i ∈ range 84, |↑(cf r i) - 2147483648|) * ↑u ≤ 8 * ((∑ x ∈ range 84, ↑(cf r x - 2147483648 + (2147483648 - cf r x))) / ↑8 + ↑7 - 7) * ↑u
    simp only [tsub_abs]; push_cast; /-> ⊢ … ≤ 8 * ((∑ x ∈ range 84, |↑(cf r x) - 2147483648|) / 8 + 7 - 7) * ↑u -/ linarith only
  have c : 2 ^ 32 * ip 84 (co r) v + 8 * u * RZ r = ∑ i ∈ range 84, (cf r i - 2147483648 : ℝ) * (v i - u * (g i - 2 ^ 27)) +
      u * ∑ i ∈ range 84, ((cf r i - 2 ^ 31 : ℝ) * g i + 2 ^ 59) := by
    simp only [ip, RZ, Nat.cast_sum, mul_sum, ← sum_add_distrib, co]
    --> ⊢ ∑ x ∈ range 84, (2 ^ 32 * ((↑(cf r x) - 2147483648) / 4294967296 * v x) + 8 * ↑u * ↑(36028797018963968 + 16777216 * cf r x)) = ∑ x ∈ range 84, ((↑(cf r x) - 2147483648) * (v x - ↑u * (↑(g x) - 2 ^ 27)) + ↑u * ((↑(cf r x) - 2 ^ 31) * ↑(g x) + 2 ^ 59))
    refine sum_congr rfl fun i _ => ?_
    --> i : ℕ;  x✝ : i ∈ range 84
    --> ⊢ 2 ^ 32 * ((↑(cf r i) - 2147483648) / 4294967296 * v i) + 8 * ↑u * ↑(36028797018963968 + 16777216 * cf r i) = (↑(cf r i) - 2147483648) * (v i - ↑u * (↑(g i) - 2 ^ 27)) + ↑u * ((↑(cf r i) - 2 ^ 31) * ↑(g i) + 2 ^ 59)
    push_cast; /-> ⊢ … + 8 * ↑u * (36028797018963968 + 16777216 * ↑(cf r i)) = … -/ ring
  rewrite [size_eq]
  --> ⊢ |ip 84 (co r) v| + 256 ≤ 8192 * ↑(mq (t - RZ r + (RZ r - t) + RA r) (16384 * u) + 3)
  exact size_aux2 a b c

theorem shrink_spec {x} (p : 0 < u) (h : mag x < 134217728 * u) :
    shrink x u < 268435456 ∧ |sg x - u * (shrink x u - 2 ^ 27)| ≤ (u : ℝ) := by
  obtain ⟨y, e, l⟩ : ∃ y, x + 134217728 * u = 18014398509481984 + y ∧ y < 268435456 * u := by
    rewrite [mag] at h; /-> h : x - 18014398509481984 + (18014398509481984 - x) < 134217728 * u -/ exact ⟨x + 134217728 * u - 18014398509481984, by omega⟩
  rewrite [shrink, e, Nat.add_sub_cancel_left, sg, abs_le]
  --> ⊢ y / u < 268435456 ∧ -↑u ≤ ↑x - 2 ^ 54 - ↑u * (↑(y / u) - 2 ^ 27) ∧ ↑x - 2 ^ 54 - ↑u * (↑(y / u) - 2 ^ 27) ≤ ↑u
  refine ⟨(Nat.div_lt_iff_lt_mul p).2 l, ?_⟩
  --> ⊢ -↑u ≤ ↑x - 2 ^ 54 - ↑u * (↑(y / u) - 2 ^ 27) ∧ ↑x - 2 ^ 54 - ↑u * (↑(y / u) - 2 ^ 27) ≤ ↑u
  have a := y.div_add_mod u
  --> a : u * (y / u) + y % u = y
  have b := y.mod_lt p
  --> b : y % u < u
  generalize y / u = q, y % u = s at *
  --> q s : ℕ;  a : u * q + s = y;  b : s < u
  --> ⊢ -↑u ≤ ↑x - 2 ^ 54 - ↑u * (↑q - 2 ^ 27) ∧ ↑x - 2 ^ 54 - ↑u * (↑q - 2 ^ 27) ≤ ↑u
  rify at a b e; /-> a : ↑u * ↑q + ↑s = ↑y;  b : ↑s < ↑u;  e : ↑x + 134217728 * ↑u = 18014398509481984 + ↑y -/ constructor <;> linarith only [a, b, e, s.cast_nonneg (α := ℝ)]

theorem norm_spec (l : n ≤ nD) (h : root (normN r n f) < 4611686018427387904)
    (e : ∀ k < n, |v k - ip n (co (r + k)) fun i => sg (f i)| ≤ 256) : nrm n v ≤ root (normN r n f) := by
  replace h := root_lt h
  --> h : normN r n f < 72057594037927936
  rewrite [root, if_pos h]
  --> ⊢ nrm n v ≤ √(↑(normN r n f) + 1 / 3) * 131072
  rewrite [normN, normV_eq] at h ⊢
  --> h : (if r + n < 1048576 then ∑ k ∈ range n, square (size (r + k) (unitN n f) (∑ j ∈ range 7, blockN (coarse n (unitN n f) f) (r + k) j)) else 72057594037927936) < 72057594037927936
  --> ⊢ nrm n v ≤ √(↑(if r + n < 1048576 then ∑ k ∈ range n, square (size (r + k) (unitN n f) (∑ j ∈ range 7, blockN (coarse n (unitN n f) f) (r + k) j)) else 72057594037927936) + 1 / 3) * 131072
  have b := (ite_ne_right_iff.1 h.ne).1
  --> b : r + n < 1048576
  rewrite [if_pos b] at h ⊢
  --> h : … < 72057594037927936  ⊢ nrm n v ≤ √(↑(∑ k ∈ range n, …) + 1 / 3) * 131072
  have q (i) : coarse n (unitN n f) f i < 268435456 ∧
      |(if i < n then sg (f i) else 0) - unitN n f * (coarse n (unitN n f) f i - 2 ^ 27)| ≤ (unitN n f : ℝ) := by
    rewrite [coarse]; split_ifs with c
    --> c : i < n
    --> ⊢ shrink (f i) (unitN n f) < 268435456 ∧ |sg (f i) - ↑(unitN n f) * (↑(shrink (f i) (unitN n f)) - 2 ^ 27)| ≤ ↑(unitN n f)
    · refine shrink_spec (by rewrite [unitN]; exact Nat.add_one_pos _) ?_
      --> ⊢ mag (f i) < 134217728 * unitN n f
      rewrite [unitN]
      --> ⊢ mag (f i) < 134217728 * ((∑ k ∈ range n, mag (f k)) / 134217728 + 1)
      exact (single_le_sum (f := fun k => mag (f k)) (by simp) (mem_range.2 c)).trans_lt (Nat.lt_mul_div_succ _ (by simp))
    --> c : ¬i < n  ⊢ 134217728 < 268435456 ∧ |0 - ↑(unitN n f) * (↑134217728 - 2 ^ 27)| ≤ ↑(unitN n f)
    · norm_num
  have z (k) (i : k < n) := size_spec (r := r + k) ((Nat.add_lt_add_left i r).trans b) (fun i => (q i).1) fun i => (q i).2
  --> z : ∀ k < n, |ip 84 (co (r + k)) fun i => if i < n then sg (f i) else 0| + 256 ≤ 8192 * ↑(size (r + k) (unitN n f) (∑ j ∈ range 7, blockN (coarse n (unitN n f) f) (r + k) j))
  obtain ⟨F, E⟩ : ∃ F : ℕ → ℕ, ∀ k, size (r + k) (unitN n f) (∑ j ∈ range 7, blockN (coarse n (unitN n f) f) (r + k) j) = F k :=
    ⟨_, fun _ => rfl⟩
  simp only [E] at z h ⊢
  --> z : ∀ k < n, |ip 84 (co (r + k)) fun i => if i < n then sg (f i) else 0| + 256 ≤ 8192 * ↑(F k)
  --> h : ∑ x ∈ range n, square (F x) < 72057594037927936
  --> ⊢ nrm n v ≤ √(↑(∑ x ∈ range n, square (F x)) + 1 / 3) * 131072
  clear E q
  have : nrm n v = 8192 * nrm n fun k => v k / 8192 := by simp [nrm, div_pow, ← sum_div]; /-> ⊢ √(∑ i ∈ range n, v i ^ 2) = 8192 * (√(∑ i ∈ range n, v i ^ 2) / 8192) -/ ring
  grw [this, nrm_le (a := 16) (f := F) (by simp) fun k i => ?_]
  --> ⊢ 8192 * (√(↑(∑ i ∈ range n, (F i / 16 + 1) * (F i / 16 + 1)) + 1 / 3) * ↑16) ≤ …
  · rewrite [sum_congr rfl (g := fun k => square (F k)) fun k m => ?_]
    --> ⊢ 8192 * (√(↑(∑ k ∈ range n, square (F k)) + 1 / 3) * ↑16) ≤ √(↑(∑ x ∈ range n, square (F x)) + 1 / 3) * 131072
    · push_cast; /-> ⊢ 8192 * (√(∑ x ∈ range n, ↑(square (F x)) + 1 / 3) * 16) ≤ √(∑ x ∈ range n, ↑(square (F x)) + 1 / 3) * 131072 -/ linarith only
    --> k : ℕ;  m : k ∈ range n  ⊢ (F k / 16 + 1) * (F k / 16 + 1) = square (F k)
    have := (single_le_sum (by simp) m).trans_lt h
    --> this : square (F k) < 72057594037927936
    simp only [square, min_def] at this ⊢
    --> this : ((if 268435456 ≤ F k / 16 + 1 then 268435456 else F k / 16 + 1) * if 268435456 ≤ F k / 16 + 1 then 268435456 else F k / 16 + 1) < 72057594037927936
    --> ⊢ (F k / 16 + 1) * (F k / 16 + 1) = (if 268435456 ≤ F k / 16 + 1 then 268435456 else F k / 16 + 1) * if 268435456 ≤ F k / 16 + 1 then 268435456 else F k / 16 + 1
    split_ifs at this ⊢ <;> omega
  --> k : ℕ;  i : k < n  ⊢ |v k / 8192| ≤ ↑(F k)
  have y := z k i
  --> y : |ip 84 (co (r + k)) fun i => if i < n then sg (f i) else 0| + 256 ≤ 8192 * ↑(F k)
  rewrite [ip, eventually_constant_sum (N := n) (n := 84) (fun i l => by simp [l.not_gt]) l, ← ip, ip_congr fun i l => if_pos l] at y
  --> y : |ip n (co (r + k)) fun k => sg (f k)| + 256 ≤ 8192 * ↑(F k)
  rewrite [abs_div, Nat.abs_ofNat]; /-> ⊢ |v k| / 8192 ≤ ↑(F k) -/ linarith only [y, (abs_sub_abs_le_abs_sub _ _).trans (e k i)]

end

end

section -- L.Cone


/-! The two cones. -/
noncomputable section
open Real Finset Numerics
attribute [local irreducible] nK nA nS

def Nm (r n : ℕ) (v : Vec) : ℝ := nrm n fun k => ip n (co (r + k)) v
def Gm (a : ℕ) (v : Vec) : Vec := fun k => ip (dm a) v fun i => co (grow a i) k

structure InU (h : Vec) : Prop where
  l1 : ∑ i ∈ range nD, |h i| < 31 * h 0
  q : ∀ q < nQ, Nm rU nD h ≤ ip nD (co (rQ + q)) h

structure InK (v : Vec) : Prop where
  l1 : ∑ i ∈ range nD, |v i| < 45 * v 0
  p : ∀ p < nP, Nm (rX + sh p * nD) nD v < ip nD (co (rP + p)) v

variable {n r a b p : ℕ} {f : ℕ → ℕ} {u v w h : Vec} {s e B L : ℝ}

theorem l1_pos (l : ∑ i ∈ range n, |v i| < L * v 0) (p : 0 ≤ L) : 0 < v 0 :=
  pos_of_mul_pos_right (lt_of_le_of_lt (by positivity) l) p

theorem l1_of (l : ∑ i ∈ range n, mag (f i) < a * (f 0 - 18014398509481984)) :
    ∑ i ∈ range n, |sg (f i)| < a * sg (f 0) := by
  have p := Nat.pos_of_lt_mul_left l
  --> p : 0 < f 0 - 18014398509481984
  simp only [← Nat.cast_lt (α := ℝ), Nat.cast_sum, Nat.cast_mul, tsub_pos p, mag_eq] at l
  --> l : ∑ x ∈ range n, |sg (f x)| < ↑a * (↑(f 0) - ↑18014398509481984)
  refine l.trans_eq ?_; /-> ⊢ ↑a * (↑(f 0) - ↑18014398509481984) = ↑a * sg (f 0) -/ norm_num [sg]

theorem bump (l : ∑ i ∈ range nD, |v i| < L * v 0) (n0 : 0 < n) (n1 : n ≤ nD)
    (c : ∀ i < n, |u i - w i - (if i = 0 then B else 0)| ≤ e) : ip n v w + (B - e * L) * v 0 ≤ ip n v u := by
  have e0 := (abs_nonneg _).trans (c 0 n0)
  --> e0 : 0 ≤ e
  have : -∑ i ∈ range n, v i * (u i - w i - (if i = 0 then B else 0)) ≤ L * v 0 * e := by
    grw [← l, ← n1, neg_le_abs, abs_sum_le_sum_abs, sum_mul]
    --> ⊢ ∑ i ∈ range n, |v i * (u i - w i - if i = 0 then B else 0)| ≤ ∑ i ∈ range n, |v i| * e
    gcongr with i m; /-> i : ℕ;  m : i ∈ range n  ⊢ |v i * (u i - w i - if i = 0 then B else 0)| ≤ |v i| * e -/ grw [abs_mul, c i (mem_range.1 m)]
  simp [mul_sub, n0] at this
  --> this : v 0 * B ≤ L * v 0 * e + (∑ x ∈ range n, v x * u x - ∑ x ∈ range n, v x * w x)
  unfold ip; /-> ⊢ ∑ i ∈ range n, v i * w i + (B - e * L) * v 0 ≤ ∑ i ∈ range n, v i * u i -/ linarith

theorem ip_Gm : ip nD (Gm a v) h = ip (dm a) v fun i => ip nD (co (grow a i)) h := by
  simp only [Gm, ip, sum_mul, mul_sum, mul_assoc]; /-> ⊢ ∑ x ∈ range nD, ∑ x_1 ∈ range (dm a), v x_1 * (co (grow a x_1) x * h x) = ∑ i ∈ range (dm a), ∑ i_1 ∈ range nD, v i * (co (grow a i) i_1 * h i_1) -/ exact sum_comm

theorem gram_eq : ∑ i ∈ range n, ∑ j ∈ range n, v i * gram r n i j * v j = Nm r n v ^ 2 := by
  rw [Nm, nrm, sq_sqrt (by positivity)]
  --> ⊢ ∑ i ∈ range n, ∑ j ∈ range n, v i * gram r n i j * v j = ∑ i ∈ range n, ip n (co (r + i)) v ^ 2
  simp only [gram, ip, sq, sum_mul, mul_sum]
  --> ⊢ ∑ x ∈ range n, ∑ x_1 ∈ range n, ∑ i ∈ range n, v x * (co (r + i) x * co (r + i) x_1) * v x_1 = ∑ i ∈ range n, ∑ x ∈ range n, ∑ i_1 ∈ range n, co (r + i) i_1 * v i_1 * (co (r + i) x * v x)
  rw [sum_comm_cycle]; congr! 3; /-> a✝² : x✝² ∈ range n;  a✝¹ : x✝¹ ∈ range n;  a✝ : x✝ ∈ range n  ⊢ v x✝¹ * (co (r + x✝²) x✝¹ * co (r + x✝²) x✝) * v x✝ = co (r + x✝²) x✝ * v x✝ * (co (r + x✝²) x✝¹ * v x✝¹) -/ ring

theorem schur {A : ℕ → Vec} (q : psd (nD + n) fun i j => if i < nD then if j < nD then gram a nD i j else 0
      else if j < nD then 2 * A (i - nD) j else gram r n (i - nD) (j - nD)) (v h : Vec) :
    -(Nm r n v * Nm a nD h) ≤ ip n v fun i => ip nD (A i) h := by
  have := discrim_le_zero (a := Nm a nD h ^ 2) (b := 2 * ip n v fun i => ip nD (A i) h) (c := Nm r n v ^ 2) fun t => by
    --> t : ℝ  ⊢ 0 ≤ Nm a nD h ^ 2 * (t * t) + (2 * ip n v fun i => ip nD (A i) h) * t + Nm r n v ^ 2
    refine (q fun i => if i < nD then t * h i else v (i - nD)).trans_eq ?_
    --> ⊢ (∑ i ∈ range (nD + n), ∑ j ∈ range (nD + n), (if i < nD then t * h i else v (i - nD)) * (fun i j => if i < nD then if j < nD then gram a nD i j else 0 else if j < nD then 2 * A (i - nD) j else gram r n (i - nD) (j - nD)) i j * if j < nD then t * h j else v (j - nD)) = …
    simp only [sum_range_add, ← gram_eq, ip, add_lt_iff_neg_left, Nat.not_lt_zero, if_false, Nat.add_sub_cancel_left]
    simp +contextual only [← mem_range, if_true, mul_zero, zero_mul, sum_const_zero, add_zero, sum_add_distrib,
      sum_mul, mul_sum, add_assoc]
    --> ⊢ ∑ x ∈ range nD, ∑ x_1 ∈ range nD, t * h x * gram a nD x x_1 * (t * h x_1) + (∑ x ∈ range n, ∑ x_1 ∈ range nD, v x * (2 * A x x_1) * (t * h x_1) + ∑ x ∈ range n, ∑ x_1 ∈ range n, v x * gram r n x x_1 * v x_1) = ∑ x ∈ range nD, ∑ i ∈ range nD, h x * gram a nD x i * h i * (t * t) + (∑ x ∈ range n, ∑ i ∈ range nD, 2 * (v x * (A x i * h i)) * t + ∑ x ∈ range n, ∑ x_1 ∈ range n, v x * gram r n x x_1 * v x_1)
    congr 1; swap; congr 1
    --> ⊢ ∑ x ∈ range n, ∑ x_1 ∈ range nD, v x * (2 * A x x_1) * (t * h x_1) = ∑ x ∈ range n, ∑ i ∈ range nD, 2 * (v x * (A x i * h i)) * t
    all_goals congr! 2; ring
  --> this : discrim (Nm a nD h ^ 2) (2 * ip n v fun i => ip nD (A i) h) (Nm r n v ^ 2) ≤ 0
  refine (abs_le_of_sq_le_sq' ?_ (by unfold Nm nrm; positivity)).1
  --> ⊢ (ip n v fun i => ip nD (A i) h) ^ 2 ≤ (Nm r n v * Nm a nD h) ^ 2
  unfold discrim at this; /-> this : (2 * ip n v fun i => ip nD (A i) h) ^ 2 - 4 * Nm a nD h ^ 2 * Nm r n v ^ 2 ≤ 0 -/ linarith

variable [H : Fact Facts]

theorem link_ge (l : b ≤ nK) (v h : Vec) : -(Nm (rR + b * nD) (dm (b % nK)) v * (par 16 * Nm rU nD h)) ≤
    ip (dm (b % nK)) v fun i => ip nD (link b i) h := by
  have s := fPsd.1
  --> s : 0 < par 16
  have q := fPsd.2 b (by omega)
  --> q : psd (nD + dm (b % nK)) fun i j => if i < nD then if j < nD then GU i j else 0 else if j < nD then 2 * link b (i - nD) j / ↑(par 16) else gram (rR + b * nD) (dm (b % nK)) (i - nD) (j - nD)
  simp only [GU, mul_div_assoc] at q
  --> q : psd (nD + dm (b % nK)) fun i j => if i < nD then if j < nD then gram rU nD i j else 0 else if j < nD then 2 * (link b (i - nD) j / ↑(par 16)) else …
  have := schur (A := fun i j => link b i j / par 16) q v h
  --> this : -(Nm (rR + b * nD) (dm (b % nK)) v * Nm rU nD h) ≤ ip (dm (b % nK)) v fun i => ip nD (fun j => link b i j / ↑(par 16)) h
  simp only [ip, div_mul_eq_mul_div, ← sum_div, ← mul_div_assoc] at this ⊢
  --> this : … ≤ (∑ i ∈ range (dm (b % nK)), v i * ∑ i_1 ∈ range nD, link b i i_1 * h i_1) / ↑(par 16)
  --> ⊢ … ≤ ∑ i ∈ range (dm (b % nK)), v i * ∑ i_1 ∈ range nD, link b i i_1 * h i_1
  rw [le_div_iff₀ (by positivity)] at this; /-> this : … * ↑(par 16) ≤ ∑ i ∈ range (dm (b % nK)), … -/ linarith

theorem InK.dual (k : InK v) (hp : p < nY) (d : dm (ca p) ≤ nD)
    (l : Nm (cr p) (dm (ca p)) w < ip (dm (ca p)) (co (cr p + dm (ca p))) w) : 0 < ip (dm (ca p)) v w := by
  obtain ⟨c, s, q⟩ := fPN.2 p hp
  --> c : cp p < nP;  s : 0 < cs p
  --> q : psd (nD + dm (ca p)) fun i j => if i < nD then if j < nD then GX (sh (cp p)) i j else 0 else if j < nD then 2 * ((if i - nD = j then cs p else 0) - LC p (dm (ca p)) (i - nD) * co (rP + cp p) j) else ∑ k ∈ range (dm (ca p)), LC p k (i - nD) * LC p k (j - nD)
  have x := schur (A := fun i j => (if i = j then cs p else 0) - co (cr p + dm (ca p)) i * co (rP + cp p) j) q w v
  --> x : -(Nm (cr p) (dm (ca p)) w * Nm (rX + sh (cp p) * nD) nD v) ≤ ip (dm (ca p)) w fun i => ip nD (fun j => (if i = j then cs p else 0) - co (cr p + dm (ca p)) i * co (rP + cp p) j) v
  rw [ip_congr (w := fun i => cs p * v i - ip nD (co (rP + cp p)) v * co (cr p + dm (ca p)) i) fun i l => by
    --> i : ℕ;  l : i < dm (ca p)
    --> ⊢ ip nD (fun j => (if i = j then cs p else 0) - co (cr p + dm (ca p)) i * co (rP + cp p) j) v = cs p * v i - ip nD (co (rP + cp p)) v * co (cr p + dm (ca p)) i
    simp [ip, sub_mul, l.trans_le d, mul_assoc, ← mul_sum]; ring, ip] at x
  --> x : … ≤ ∑ i ∈ range (dm (ca p)), w i * (cs p * v i - ip nD (co (rP + cp p)) v * co (cr p + dm (ca p)) i)
  simp only [sub_mul, sum_sub_distrib, mul_comm (w _), mul_assoc, ← mul_sum] at x
  --> x : … ≤ cs p * ∑ i ∈ range (dm (ca p)), v i * w i - ip nD (co (rP + cp p)) v * ∑ i ∈ range (dm (ca p)), co (cr p + dm (ca p)) i * w i
  simp only [← ip.eq_1] at x
  --> x : … ≤ cs p * ip (dm (ca p)) v w - ip nD (co (rP + cp p)) v * ip (dm (ca p)) (co (cr p + dm (ca p))) w
  exact pos_of_mul_pos_right (by linarith [mul_lt_mul'' l (k.p _ c) nrm_nonneg nrm_nonneg]) s.le

theorem dot0_spec (h : r < nR ∧ 2 * ln r ≤ n) (l : n ≤ nD) (g : Rng n f) :
    dotN f r 0 - 2 ^ 62 ≤ ip n (co r) (fun i => sg (f i)) ∧ ip n (co r) (fun i => sg (f i)) ≤ dotN f r 0 - 2 ^ 62 + 50 := by
  simpa only [zero_add] using dot_spec (o := 0) (f := f) h l (by simpa only [zero_add])

theorem inU_of (f : ℕ → ℕ) (h : let n := root (∑ k ∈ range nD, sqr (dotN f (rU + k) 0))
    Rng nD f ∧ n < 4611686018427387904 ∧ ∑ k ∈ range nD, mag (f k) < 31 * (f 0 - 18014398509481984) ∧
      ∑ q ∈ range nQ, (if n < (dotN f (rQ + q) 0 - 4611686018427387904 : ℕ) then 0 else 1) = 0) :
    Rng nD f ∧ InU fun i => sg (f i) := by
  obtain ⟨g, a, b, c⟩ := h
  --> g : Rng nD f;  a : root (∑ k ∈ range nD, sqr (dotN f (rU + k) 0)) < 4611686018427387904
  --> b : ∑ k ∈ range nD, mag (f k) < 31 * (f 0 - 18014398509481984)
  --> c : (∑ q ∈ range nQ, if root (∑ k ∈ range nD, sqr (dotN f (rU + k) 0)) < ↑(dotN f (rQ + q) 0 - 4611686018427387904) then 0 else 1) = 0
  refine ⟨g, mod_cast l1_of b, fun q l => ?_⟩
  --> q : ℕ;  l : q < nQ  ⊢ (Nm rU nD fun i => sg (f i)) ≤ ip nD (co (rQ + q)) fun i => sg (f i)
  have n : Nm rU nD (fun i => sg (f i)) ≤ _ := root_spec a fun k l => by
    --> k : ℕ;  l : k < nD
    --> ⊢ |(ip nD (co (rU + k)) fun i => sg (f i)) - (↑(dotN f (rU + k) 0) - 2 ^ 62)| ≤ 256
    rw [abs_le]; /-> ⊢ -256 ≤ … ∧ (ip nD (co (rU + k)) fun i => sg (f i)) - (↑(dotN f (rU + k) 0) - 2 ^ 62) ≤ 256 -/ constructor <;> linarith [dot0_spec (fQU.2 k l) le_rfl g]
  --> n : (Nm rU nD fun i => sg (f i)) ≤ root (∑ k ∈ range nD, sqr (dotN f (rU + k) 0))
  have := lt_tsub (ite_zero.1 (all_zero.1 c q l)) (nrm_nonneg.trans n)
  --> this : root (∑ k ∈ range nD, sqr (dotN f (rU + k) 0)) < ↑(dotN f (rQ + q) 0) - ↑4611686018427387904
  push_cast at this; /-> this : root (∑ k ∈ range nD, sqr (dotN f (rU + k) 0)) < ↑(dotN f (rQ + q) 0) - 4611686018427387904 -/ linarith [dot0_spec (fQU.1 q l) le_rfl g]

theorem shape_spec {o} (g : Rng nD fun i => f (o + i)) (l : p < nP) (e0 : 0 < e)
    (c : e = (dotN f (rP + p) o - 4611686018427387904 : ℕ) - root2 (∑ k ∈ range nD, mag2 (dotN f (rX + sh p * nD + k) o))) :
    Nm (rX + sh p * nD) nD (fun i => sg (f (o + i))) + e ≤ ip nD (co (rP + p)) fun i => sg (f (o + i)) := by
  have d {r} (h) := dot_spec (r := r) h le_rfl g
  --> d : ∀ {r : ℕ}, r < nR ∧ 2 * ln r ≤ nD → (↑(dotN f r o) - 2 ^ 62 ≤ ip nD (co r) fun i => sg (f (o + i))) ∧ (ip nD (co r) fun i => sg (f (o + i))) ≤ ↑(dotN f r o) - 2 ^ 62 + 50
  obtain ⟨s, r⟩ := fP.1 p l
  --> s : sh p < nX;  r : rP + p < nR ∧ 2 * ln (rP + p) ≤ nD
  have n : Nm (rX + sh p * nD) nD (fun i => sg (f (o + i))) ≤ _ := root2_spec (fun k => dotN f (rX + sh p * nD + k) o) fun k i => by
    --> k : ℕ;  i : k < nD
    --> ⊢ |(ip nD (co (rX + sh p * nD + k)) fun i => sg (f (o + i))) - (↑(dotN f (rX + sh p * nD + k) o) - 2 ^ 62)| ≤ 256
    rw [abs_le]; /-> ⊢ -256 ≤ … ∧ (ip nD (co (rX + sh p * nD + k)) fun i => sg (f (o + i))) - (↑(dotN f (rX + sh p * nD + k) o) - 2 ^ 62) ≤ 256 -/ constructor <;> linarith only [d (fP.2.1 _ s k i)]
  --> n : (Nm (rX + sh p * nD) nD fun i => sg (f (o + i))) ≤ root2 (∑ k ∈ range nD, mag2 (dotN f (rX + sh p * nD + k) o))
  rw [tsub_pos (Nat.cast_pos.1 ((nrm_nonneg.trans n).trans_lt (sub_pos.1 (e0.trans_eq c))))] at c
  --> c : e = ↑(dotN f (rP + p) o) - ↑4611686018427387904 - root2 (∑ k ∈ range nD, mag2 (dotN f (rX + sh p * nD + k) o))
  push_cast at c
  --> c : e = ↑(dotN f (rP + p) o) - 4611686018427387904 - root2 (∑ k ∈ range nD, mag2 (dotN f (rX + sh p * nD + k) o))
  linarith only [d r, c, n]

theorem Nm_le (u) (c : 0 ≤ s) : Nm r n v ≤ s * Nm r n u + ∑ i ∈ range n, |v i - s * u i| * √(gram r n i i) := by
  let E (x : Vec) : EuclideanSpace ℝ (Fin n) := .toLp 2 fun i => x i
  have e (x) : nrm n x = ‖E x‖ := by simp [nrm, E, EuclideanSpace.norm_eq, sum_range]
  have : E (fun k => ip n (co (r + k)) v) =
      s • E (fun k => ip n (co (r + k)) u) + ∑ i ∈ range n, (v i - s * u i) • E fun k => co (r + k) i := by
    ext k; simp [E, ip, mul_sum, ← sum_add_distrib]; congr! 1; /-> k : Fin n;  a✝ : x✝ ∈ range n  ⊢ co (r + ↑k) x✝ * v x✝ = s * (co (r + ↑k) x✝ * u x✝) + (v x✝ - s * u x✝) * co (r + ↑k) x✝ -/ ring
  grw [Nm, e, this, norm_add_le, norm_sum_le]
  --> ⊢ ‖s • E fun k => ip n (co (r + k)) u‖ + ∑ i ∈ range n, ‖(v i - s * u i) • E fun k => co (r + k) i‖ ≤ …
  simp [norm_smul, ← e, Nm, nrm, gram, sq, abs_of_nonneg c]

theorem near_spec (l : p < nP) (c : 0 ≤ s) (m : Nm (rX + sh p * nD) nD u + e ≤ ip nD (co (rP + p)) u)
    (h : ∑ i ∈ range nD, kw (sh p * nD + i) / 1048576 * |v i - s * u i| < s * e) :
    Nm (rX + sh p * nD) nD v < ip nD (co (rP + p)) v := by
  have : ∑ i ∈ range nD, (|v i - s * u i| * √(GX (sh p) i i) + (s * (co (rP + p) i * u i) - co (rP + p) i * v i)) < s * e := by
    refine (sum_le_sum fun i k => ?_).trans_lt h
    --> i : ℕ;  k : i ∈ range nD
    --> ⊢ |v i - s * u i| * √(GX (sh p) i i) + … ≤ ↑(kw (sh p * nD + i)) / 1048576 * |v i - s * u i|
    grw [← fPN.1 p l i (mem_range.1 k), add_mul, ← abs_mul, ← neg_le_abs (_ * _)]; /-> ⊢ … ≤ √(GX (sh p) i i) * |v i - s * u i| + -(co (rP + p) i * (v i - s * u i)) -/ linarith
  simp only [sum_add_distrib, sum_sub_distrib, ← mul_sum, GX, ip] at this m ⊢
  --> m : Nm (rX + sh p * nD) nD u + e ≤ ∑ i ∈ range nD, co (rP + p) i * u i
  --> this : ∑ x ∈ range nD, |v x - s * u x| * √(gram (rX + sh p * nD) nD x x) + (s * ∑ i ∈ range nD, co (rP + p) i * u i - ∑ x ∈ range nD, co (rP + p) x * v x) < s * e
  --> ⊢ Nm (rX + sh p * nD) nD v < ∑ i ∈ range nD, co (rP + p) i * v i
  grw [Nm_le u c]; /-> ⊢ s * Nm (rX + sh p * nD) nD u + ∑ i ∈ range nD, |v i - s * u i| * √(gram (rX + sh p * nD) nD i i) < ∑ i ∈ range nD, co (rP + p) i * v i -/ nlinarith only [this, m, c]

end

end

section -- L.Hull


/-! The certificate on the reproduction side. -/
noncomputable section
open Real Finset Numerics
attribute [local irreducible] nK nA nS

def HV (h c a : ℕ) : Vec := fun i => sg (fetch (h % 256) (base h c + (yo a + i)))
def XV (k c a : ℕ) (v : Vec) : ℝ := (1 + yi k / 2 ^ 44) * ip (dm a) v (HV (yp k) c a)
def nL : ℕ := 172

variable {k m h a b c t : ℕ} {v : Vec}

theorem fetch_succ (l : t < nL) :
    fetch (t + 1) = fun x => ynew t x (fetch t (yold t x)) (dotN (fetch t) (YR (x % nS)) (yhead t x)) := by
  rewrite [dotN_dotW]
  --> ⊢ fetch (t + 1) = fun x => ynew t x (fetch t (yold t x)) (dotW (fetch t) (YR (x % nS)) (yhead t x))
  unfold nL at l
  --> l : t < 172
  have (t : ℕ) := funext (fetch.eq_1 t)
  interval_cases t <;> simp only [this, Nat.reduceAdd, Nat.reduceLT, ↓reduceIte] <;> rfl

variable [H : Fact Facts]

theorem dm0 : dm 0 = nD := fSize.2.2.2.2.2.2.2.2
theorem yo0 : yo 0 = 0 := (fAge 0 (by simp)).2.2.2.2.2.1

theorem head_spec (l : k < nN) (hc : c < 2) :
    Rng nD (fun i => fetch (yp k % 256) (base (yp k) c + i)) ∧ InU (HV (yp k) c 0) := by
  unfold HV; simp only [yo0, zero_add]
  --> ⊢ … ∧ InU fun i => sg (fetch (yp k % 256) (base (yp k) c + i))
  have := ite_zero.1 (all_zero.1 (ite_zero.1 (fNode k l)).2.2.2.2 c hc)
  exact inU_of _ this

theorem step_spec (l : k < nN) (hb : b < 2) (hc : (b + m) % 2 = c) (ha : a ≤ nA) (K : InK v) :
    yg a * fac c / 2 ^ 56 * XV k c (min (a + 1) nA) v + ys a * fac (1 - c) / 2 ^ 56 * XV k (1 - c) 0 (Gm a v) +
      720 * v 0 ≤ ip (dm a) v (HV (out k b) m a) := by
  obtain ⟨t1, t2, io, g, -⟩ := ite_zero.1 (fNode k l)
  --> t1 : yp k % 256 < 172;  t2 : lv (yp k % 256) ≤ k;  io : yi k ≤ 17592186044416
  --> g : ∑ kk ∈ range (2 * nS), bad (fetch (yp k % 256 + 1) (base (out k 0) 0 + kk)) = 0
  obtain ⟨d1, d0, d2, -, o, -, -, -, s, r⟩ := fAge a (by omega)
  --> d1 : dm (min (a + 1) nA) ≤ dm a;  d0 : 0 < dm a;  d2 : dm a ≤ nD;  o : yo a + dm a ≤ nS
  --> s : ys a ≤ 68719476736;  r : ∀ i < dm a, ya (yo a + i) = a ∧ grow a i < nR ∧ 2 * ln (grow a i) ≤ nD
  have hd := (head_spec l (c := 1 - c) (by omega)).1
  --> hd : Rng nD fun i => fetch (yp k % 256) (base (yp k) (1 - c) + i)
  have e (b m) (l : b < 2) : out k b % 256 = yp k % 256 + 1 ∧
      base (out k b) m = (2 * (k - lv (yp k % 256)) + (b + m) % 2) * nS := by
    have q : out k b / 256 = 2 * (k - lv (yp k % 256)) + b := by simp only [out]; /-> ⊢ ((2 * (k - lv (yp k % 256)) + b) * 256 + yp k % 256 + 1) / 256 = 2 * (k - lv (yp k % 256)) + b -/ omega
    simp only [base, show out k b / 512 = out k b / 256 / 2 by rw [Nat.div_div_eq_div_mul], q]
    --> ⊢ out k b % 256 = yp k % 256 + 1 ∧ (2 * ((2 * (k - lv (yp k % 256)) + b) / 2) + (2 * (k - lv (yp k % 256)) + b + m) % 2) * nS = …
    clear q; exact ⟨by simp only [out]; omega, congrArg (· * nS) (by omega)⟩
  refine le_trans ?_ (bump (B := 5670) (e := 110) (w := fun i => (1 + yi k / 2 ^ 44) / 2 ^ 56 *
    (yg a * fac c * (if i ∈ range (dm (min (a + 1) nA)) then HV (yp k) c (min (a + 1) nA) i else 0) +
      ys a * fac (1 - c) * ip nD (co (grow a i)) (HV (yp k) (1 - c) 0))) K.l1 d0 d2 fun i li => ?_)
  --> ⊢ … ≤ (ip (dm a) v fun i => (1 + ↑(yi k) / 2 ^ 44) / 2 ^ 56 * ((↑(yg a) * ↑(fac c) * if i ∈ range (dm (min (a + 1) nA)) then HV (yp k) c (min (a + 1) nA) i else 0) + ↑(ys a) * ↑(fac (1 - c)) * ip nD (co (grow a i)) (HV (yp k) (1 - c) 0))) + (5670 - 110 * 45) * v 0
  · simp only [XV, dm0, ip_Gm]
    simp only [ip.eq_1 (dm _), mul_left_comm (v _), mul_add (v _), sum_add_distrib, ← mul_sum]
    simp only [mul_ite, mul_zero, sum_ite_mem, range_inter_range, min_eq_right d1]
    linarith only [l1_pos K.l1 (by simp)]
  --> i : ℕ;  li : i < dm a
  --> ⊢ |HV (out k b) m a i - (1 + ↑(yi k) / 2 ^ 44) / 2 ^ 56 * ((↑(yg a) * ↑(fac c) * if i ∈ range (dm (min (a + 1) nA)) then HV (yp k) c (min (a + 1) nA) i else 0) + ↑(ys a) * ↑(fac (1 - c)) * ip nD (co (grow a i)) (HV (yp k) (1 - c) 0)) - if i = 0 then 5670 else 0| ≤ 110
  have p := (Rng.get g (c * nS + (yo a + i)) (by grw [show c ≤ 1 by omega]; omega)).1
  --> p : 0 < fetch (yp k % 256 + 1) (base (out k 0) 0 + (c * nS + (yo a + i)))
  have x1 (q) : (q * nS + (yo a + i)) % nS = yo a + i := Nat.mul_add_mod_of_lt (by omega)
  have x2 (q) : (q * nS + (yo a + i)) / nS = q := Nat.div_eq_of_lt_le (by simp) (by grind only)
  have x3 (q) : (2 * q + c) / 2 = q ∧ (2 * q + c) % 2 = c := by omega
  rw [(e 0 0 two_pos).2, ← add_assoc, ← add_mul] at p
  --> p : 0 < fetch (yp k % 256 + 1) ((2 * (k - lv (yp k % 256)) + (0 + 0) % 2 + c) * nS + (yo a + i))
  rw [HV, (e b m hb).1, (e b m hb).2, hc]
  --> ⊢ |sg (fetch (yp k % 256 + 1) ((2 * (k - lv (yp k % 256)) + c) * nS + (yo a + i))) - … - if i = 0 then 5670 else 0| ≤ 110
  simp only [add_zero, Nat.zero_mod, fetch_succ t1, ynew, yold, yhead, ↓dead, YI, YR, YD, YO, x1, x2, x3, (r i li).1,
    Nat.add_sub_cancel_left, Nat.add_sub_cancel' t2] at p ⊢
  --> p : 0 < ystep k c a i (if i < dm (min (a + 1) nA) then fetch (yp k % 256) (if i < dm (min (a + 1) nA) then base (yp k) c + (yo (min (a + 1) nA) + i) else 0) else 18014398509481984) (dotN (fetch (yp k % 256)) (grow a i) (base (yp k) (1 - c)))
  --> ⊢ |sg (ystep k c a i (if i < dm (min (a + 1) nA) then fetch (yp k % 256) (if i < dm (min (a + 1) nA) then base (yp k) c + (yo (min (a + 1) nA) + i) else 0) else 18014398509481984) (dotN (fetch (yp k % 256)) (grow a i) (base (yp k) (1 - c)))) - … - if i = 0 then 5670 else 0| ≤ 110
  have y := ystep_spec p io
  have d := dot_spec (r i li).2 le_rfl hd
  --> d : (↑(dotN (fetch (yp k % 256)) (grow a i) (base (yp k) (1 - c))) - 2 ^ 62 ≤ ip nD (co (grow a i)) fun i => sg (fetch (yp k % 256) (base (yp k) (1 - c) + i))) ∧ (ip nD (co (grow a i)) fun i => sg (fetch (yp k % 256) (base (yp k) (1 - c) + i))) ≤ ↑(dotN (fetch (yp k % 256)) (grow a i) (base (yp k) (1 - c))) - 2 ^ 62 + 50
  generalize ystep _ _ _ _ _ _ = Y at y ⊢
  --> Y : ℕ
  --> y : |sg Y - (1 + ↑(yi k) / 2 ^ 44) * (↑(yg a) * ↑(fac c) * sg (if i < dm (min (a + 1) nA) then fetch (yp k % 256) (if i < dm (min (a + 1) nA) then base (yp k) c + (yo (min (a + 1) nA) + i) else 0) else 18014398509481984) + ↑(ys a) * ↑(fac (1 - c)) * (↑(dotN (fetch (yp k % 256)) (grow a i) (base (yp k) (1 - c))) - 2 ^ 62)) / 2 ^ 56 - if i = 0 then 5670 else 0| ≤ 10
  --> ⊢ |sg Y - … - if i = 0 then 5670 else 0| ≤ 110
  unfold HV
  --> ⊢ |sg Y - (1 + ↑(yi k) / 2 ^ 44) / 2 ^ 56 * ((↑(yg a) * ↑(fac c) * if i ∈ range (dm (min (a + 1) nA)) then sg (fetch (yp k % 256) (base (yp k) c + (yo (min (a + 1) nA) + i))) else 0) + ↑(ys a) * ↑(fac (1 - c)) * ip nD (co (grow a i)) fun i => sg (fetch (yp k % 256) (base (yp k) (1 - c) + (yo 0 + i)))) - if i = 0 then 5670 else 0| ≤ 110
  simp +contextual only [apply_ite sg, if_true, show sg 18014398509481984 = 0 by norm_num [sg], yo0, zero_add,
    mem_range] at y ⊢
  --> y : |sg Y - (1 + ↑(yi k) / 2 ^ 44) * ((↑(yg a) * ↑(fac c) * if i < dm (min (a + 1) nA) then sg (fetch (yp k % 256) (base (yp k) c + (yo (min (a + 1) nA) + i))) else 0) + …) / 2 ^ 56 - if i = 0 then 5670 else 0| ≤ 10
  --> ⊢ |sg Y - (1 + ↑(yi k) / 2 ^ 44) / 2 ^ 56 * ((↑(yg a) * ↑(fac c) * if i < dm (min (a + 1) nA) then … else 0) + ↑(ys a) * ↑(fac (1 - c)) * ip nD (co (grow a i)) fun i => sg (fetch (yp k % 256) (base (yp k) (1 - c) + i))) - if i = 0 then 5670 else 0| ≤ 110
  generalize dotN _ _ _ = D at y d
  --> D : ℕ
  --> y : |sg Y - (1 + ↑(yi k) / 2 ^ 44) * (… + ↑(ys a) * ↑(fac (1 - c)) * (↑D - 2 ^ 62)) / 2 ^ 56 - if i = 0 then 5670 else 0| ≤ 10
  --> d : (↑D - 2 ^ 62 ≤ …) ∧ … ≤ ↑D - 2 ^ 62 + 50
  generalize ip _ _ _ = I at d ⊢
  --> I : ℝ;  d : ↑D - 2 ^ 62 ≤ I ∧ I ≤ ↑D - 2 ^ 62 + 50
  --> ⊢ |sg Y - (1 + ↑(yi k) / 2 ^ 44) / 2 ^ 56 * (… + ↑(ys a) * ↑(fac (1 - c)) * I) - if i = 0 then 5670 else 0| ≤ 110
  have f : fac (1 - c) ≤ 1048576 := by grind only [fac, fSize.2.2.2.2.2.2.2.1]
  have z : 0 ≤ I - (D - 2 ^ 62) := by linarith only [d]
  have z0 : 0 ≤ (1 + yi k / 2 ^ 44) * (ys a * fac (1 - c) * (I - (D - 2 ^ 62))) := by positivity
  have z1 : (1 + yi k / 2 ^ 44) * (ys a * fac (1 - c) * (I - (D - 2 ^ 62))) ≤ 100 * 2 ^ 56 := by
    grw [io, s, f]; push_cast; /-> ⊢ (1 + 17592186044416 / 2 ^ 44) * (68719476736 * 1048576 * (I - (↑D - 2 ^ 62))) ≤ 100 * 2 ^ 56 -/ linarith only [d]
  rw [abs_le] at y ⊢
  --> y : (-10 ≤ …) ∧ (sg Y - (1 + ↑(yi k) / 2 ^ 44) * ((↑(yg a) * ↑(fac c) * if i < dm (min (a + 1) nA) then sg (fetch (yp k % 256) (base (yp k) c + (yo (min (a + 1) nA) + i))) else 0) + ↑(ys a) * ↑(fac (1 - c)) * (↑D - 2 ^ 62)) / 2 ^ 56 - if i = 0 then 5670 else 0) ≤ 10
  --> ⊢ (-110 ≤ …) ∧ (sg Y - (1 + ↑(yi k) / 2 ^ 44) / 2 ^ 56 * ((↑(yg a) * ↑(fac c) * if i < dm (min (a + 1) nA) then sg (fetch (yp k % 256) (base (yp k) c + (yo (min (a + 1) nA) + i))) else 0) + ↑(ys a) * ↑(fac (1 - c)) * I) - if i = 0 then 5670 else 0) ≤ 110
  constructor <;> linarith only [y, z0, z1]

def merge (m : ℕ) : Avg nN where
  f u := let m := min m (2 * nN); ∑ i ∈ range (yc m), yl (YA m + i) / 4096 * u (yk (YA m + i))
  add u v := by simp only [mul_add, sum_add_distrib]
  mul c u := by simp only [mul_sum, mul_left_comm]
  mono h := sum_le_sum fun i l => by grw [h _ ((fMix _ (by omega)).2.2 i (mem_range.1 l))]
  one := by simp [← sum_div, ← Nat.cast_sum, (fMix (min m (2 * nN)) (by omega)).2.1]
  unit := by simp [← sum_div, ← Nat.cast_sum, (fMix (min m (2 * nN)) (by omega)).2.1]

theorem blend (w x : ℕ → ℕ) {n y G : ℕ} (l : n ≤ 8)
    (e : t = gap G (18014398509481984 + ∑ i ∈ range n, mq (w i) (x i)) (∑ i ∈ range n, mq (w i) 18014398509481984 + y))
    (G0 : 0 < G) (p : 0 < t) : |∑ i ∈ range n, w i / 2 ^ 56 * sg (x i) - sg y - sg t / G| ≤ 16 := by
  have : |∑ i ∈ range n, (w i / 2 ^ 56 * sg (x i) - (mq (w i) (x i) - mq (w i) 18014398509481984))| ≤ 16 := by
    grw [abs_sum_le_sum_abs, sum_le_card_nsmul _ _ 2, card_range, nsmul_eq_mul, l]; /-> ⊢ ↑8 * 2 ≤ 16 -/ norm_num
    --> ⊢ ∀ x_1 ∈ range n, |↑(w x_1) / 2 ^ 56 * sg (x x_1) - (↑(mq (w x_1) (x x_1)) - ↑(mq (w x_1) 18014398509481984))| ≤ 2
    intro i _
    --> i : ℕ;  a✝ : i ∈ range n
    --> ⊢ |↑(w i) / 2 ^ 56 * sg (x i) - (↑(mq (w i) (x i)) - ↑(mq (w i) 18014398509481984))| ≤ 2
    have := mq_spec (w i) 18014398509481984
    --> this : ↑(mq (w i) 18014398509481984) ≤ ↑(w i) * ↑18014398509481984 / 2 ^ 56 ∧ ↑(w i) * ↑18014398509481984 / 2 ^ 56 ≤ ↑(mq (w i) 18014398509481984) + 2
    push_cast at this
    --> this : ↑(mq (w i) 18014398509481984) ≤ ↑(w i) * 18014398509481984 / 2 ^ 56 ∧ ↑(w i) * 18014398509481984 / 2 ^ 56 ≤ ↑(mq (w i) 18014398509481984) + 2
    rw [abs_le, sg]; /-> ⊢ -2 ≤ ↑(w i) / 2 ^ 56 * (↑(x i) - 2 ^ 54) - … ∧ ↑(w i) / 2 ^ 56 * (↑(x i) - 2 ^ 54) - (↑(mq (w i) (x i)) - ↑(mq (w i) 18014398509481984)) ≤ 2 -/ constructor <;> linarith only [this, mq_spec (w i) (x i)]
  have k (a b) (p : 0 < gap G a b) : sg (gap G a b) / G = a - b := by
    simp only [gap] at p
    --> p : 0 < 18014398509481984 + G * (a - b) - G * (b - a)
    simp only [gap, sg, tsub_pos p, ← tsub_sub a b]; push_cast; /-> ⊢ (18014398509481984 + ↑G * ↑(a - b) - ↑G * ↑(b - a) - 2 ^ 54) / ↑G = ↑(a - b) - ↑(b - a) -/ field
  rw [e] at p
  --> p : 0 < gap G (18014398509481984 + ∑ i ∈ range n, mq (w i) (x i)) (∑ i ∈ range n, mq (w i) 18014398509481984 + y)
  rw [e, k _ _ p, sg.eq_1 y]
  --> ⊢ |… - (↑y - 2 ^ 54) - (↑(18014398509481984 + ∑ i ∈ range n, mq (w i) (x i)) - ↑(∑ i ∈ range n, mq (w i) 18014398509481984 + y))| ≤ 16
  simp only [sum_sub_distrib] at this
  --> this : |∑ x_1 ∈ range n, ↑(w x_1) / 2 ^ 56 * sg (x x_1) - (∑ x_1 ∈ range n, ↑(mq (w x_1) (x x_1)) - ∑ x ∈ range n, ↑(mq (w x) 18014398509481984))| ≤ 16
  convert this using 2; push_cast; /-> ⊢ … - (18014398509481984 + ∑ x_1 ∈ range n, ↑(mq (w x_1) (x x_1)) - (∑ x ∈ range n, ↑(mq (w x) 18014398509481984) + ↑y)) = ∑ i ∈ range n, ↑(w i) / 2 ^ 56 * sg (x i) - (∑ x_1 ∈ range n, ↑(mq (w x_1) (x x_1)) - ∑ x ∈ range n, ↑(mq (w x) 18014398509481984)) -/ ring

theorem age_spec (f : ℕ → ℕ) (p : ℕ) (K : InK v) (ha : a ≤ nA) (g : Rng nS f)
    (h : let s := min 268435456 ((dotN f (cr p + dm a) (yo a) - 4611686018427387904) / 131072)
      (if a < nK then if p < nY ∧ ca p = a ∧ normN (cr p) (dm a) (fun i => f (yo a + i)) < s * s then 0 else 1
      else if 18014398509481984 < f (yo a) then 0 else 1) = 0) : 0 < ip (dm a) v fun i => sg (f (yo a + i)) := by
  obtain ⟨-, -, d, d1, o, -⟩ := fAge a (by omega)
  --> d : dm a ≤ nD;  d1 : a < nK ∨ dm a = 1;  o : yo a + dm a ≤ nS
  extract_lets s at h
  --> s : ℕ
  --> h : (if a < nK then if p < nY ∧ ca p = a ∧ (normN (cr p) (dm a) fun i => f (yo a + i)) < s * s then 0 else 1 else if 18014398509481984 < f (yo a) then 0 else 1) = 0
  by_cases l : a < nK
  --> l : a < nK
  · obtain ⟨lp, rfl, q⟩ := ite_zero.1 ((if_pos l).symm.trans h)
    --> lp : p < nY;  ha : ca p ≤ nA;  d : dm (ca p) ≤ nD;  d1 : ca p < nK ∨ dm (ca p) = 1
    --> o : yo (ca p) + dm (ca p) ≤ nS
    --> h : (if ca p < nK then if p < nY ∧ ca p = ca p ∧ (normN (cr p) (dm (ca p)) fun i => f (yo (ca p) + i)) < s * s then 0 else 1 else if 18014398509481984 < f (yo (ca p)) then 0 else 1) = 0
    --> l : ca p < nK;  q : (normN (cr p) (dm (ca p)) fun i => f (yo (ca p) + i)) < s * s
    --> ⊢ 0 < ip (dm (ca p)) v fun i => sg (f (yo (ca p) + i))
    have D (k l) := dot_spec (f := f) (o := yo (ca p)) (fP.2.2 p lp k l) d (all_zero.2 fun i l => all_zero.1 g _ (by omega))
    --> D : ∀ k < dm (ca p) + 1, (↑(dotN f (cr p + k) (yo (ca p))) - 2 ^ 62 ≤ ip (dm (ca p)) (co (cr p + k)) fun i => sg (f (yo (ca p) + i))) ∧ (ip (dm (ca p)) (co (cr p + k)) fun i => sg (f (yo (ca p) + i))) ≤ ↑(dotN f (cr p + k) (yo (ca p))) - 2 ^ 62 + 50
    have r := root_sq (b := s) (min_le_left ..) q
    --> r : root (normN (cr p) (dm (ca p)) fun i => f (yo (ca p) + i)) < ↑(s * 131072)
    have n : Nm (cr p) (dm (ca p)) (fun i => sg (f (yo (ca p) + i))) ≤ _ :=
      norm_spec d (r.trans_le (by grw [show s ≤ _ from min_le_left ..]; norm_num)) fun k l => by simp
    --> n : (Nm (cr p) (dm (ca p)) fun i => sg (f (yo (ca p) + i))) ≤ root (normN (cr p) (dm (ca p)) fun i => f (yo (ca p) + i))
    grw [← n, show s ≤ _ from min_le_right .., Nat.div_mul_le_self] at r
    --> r : (Nm (cr p) (dm (ca p)) fun i => sg (f (yo (ca p) + i))) < ↑(dotN f (cr p + dm (ca p)) (yo (ca p)) - 4611686018427387904)
    have := lt_tsub r nrm_nonneg
    --> this : (Nm (cr p) (dm (ca p)) fun i => sg (f (yo (ca p) + i))) < ↑(dotN f (cr p + dm (ca p)) (yo (ca p))) - ↑4611686018427387904
    push_cast at this
    --> this : … < … - 4611686018427387904
    exact K.dual lp d (by linarith only [this, D _ (lt_add_one _)])
  --> l : ¬a < nK
  · rw [if_neg l, ite_zero] at h
    --> h : 18014398509481984 < f (yo a)
    norm_num [d1.resolve_left l, ip, sg, h, l1_pos K.l1]

theorem cone_spec (l : m ≤ 2 * nN) (z : cone m h t = 0) (hc : c < 2) (ha : a ≤ nA) (K : InK v) :
    ip (dm a) v (HV h c a) - 720 * v 0 < (merge m).f (XV · c a v) := by
  obtain ⟨-, d0, d, -, o, -⟩ := fAge a (by omega)
  --> d0 : 0 < dm a;  d : dm a ≤ nD;  o : yo a + dm a ≤ nS
  unfold cone at z
  extract_lets +onlyGivenNames n f wt Z T W1 W0 W W2 _ _ _ _ half at z
  --> n f : ℕ;  wt : ℕ → ℕ;  Z : ℕ;  T W1 W0 W W2 get551✝ get552✝ get553✝ get556✝ half : ℕ → ℕ
  --> z : half 0 + half 1 = 0
  replace z : half c = 0 := by interval_cases c <;> omega
  obtain ⟨g, q⟩ := ite_zero.1 z
  have p := age_spec _ (ty ((YT m * nK + a) * 2 + c)) K ha g (all_zero.1 q a (by omega))
  obtain ⟨G, t0, e⟩ : ∃ G, 0 < G ∧ t / (mag (gap 1 (18014398509481984 + ∑ i ∈ range n, mq (W1 i) (fetch (W0 i)
    (base (yp (yk (f + i))) c + (nS - 1)))) (Z + fetch (h % 256) (base h c + (nS - 1)))) + 1048576) + 1 = G := ⟨_, Nat.succ_pos _, rfl⟩
  simp only [↓dead, e] at g p
  --> g : ∑ x ∈ range nS, bad (gap G (18014398509481984 + ∑ x_1 ∈ range n, mq (W x_1) (fetch (W2 x_1) (base (yp (yk (f + x_1))) c + x))) (Z + fetch (h % 256) (base h c + x))) = 0
  --> p : 0 < ip (dm a) v fun i => sg (gap G (18014398509481984 + ∑ x ∈ range n, mq (W x) (fetch (W2 x) (base (yp (yk (f + x))) c + (yo a + i)))) (Z + fetch (h % 256) (base h c + (yo a + i))))
  replace p := div_pos p (Nat.cast_pos.2 t0)
  --> p : 0 < (ip (dm a) v …) / ↑G
  rw [ip, sum_div, sum_congr rfl fun _ _ => mul_div_assoc _ _ _] at p
  --> p : 0 < ∑ x ∈ range (dm a), v x * (sg (gap G (18014398509481984 + ∑ x_1 ∈ range n, mq (W x_1) (fetch (W2 x_1) (base (yp (yk (f + x_1))) c + (yo a + x)))) (Z + fetch (h % 256) (base h c + (yo a + x)))) / ↑G)
  have := bump (B := 0) (e := 16) (u := fun j => ∑ i ∈ range n, wt i / 2 ^ 56 * HV (yp (yk (f + i))) c a j - HV h c a j)
    K.l1 d0 d fun i li => by
      --> i : ℕ;  li : i < dm a
      --> ⊢ |∑ i_1 ∈ range n, ↑(wt i_1) / 2 ^ 56 * HV (yp (yk (f + i_1))) c a i - HV h c a i - ?m.414 i - if i = 0 then 0 else 0| ≤ 16
      rw [ite_self, sub_zero]; refine blend wt _ (fMix m (by omega)).1 ?_ t0 (Rng.get g (yo a + i) (by omega)).1
      --> ⊢ gap G (18014398509481984 + ∑ x ∈ range n, mq (W x) (fetch (W2 x) (base (yp (yk (f + x))) c + (yo a + i)))) (Z + fetch (h % 256) (base h c + (yo a + i))) = gap G (18014398509481984 + ∑ i_1 ∈ range n, mq (wt i_1) (fetch (yp (yk (f + i_1)) % 256) (base (yp (yk (f + i_1))) c + (yo a + i)))) (∑ i ∈ range n, mq (wt i) 18014398509481984 + fetch (h % 256) (base h c + (yo a + i)))
      simp only [↓dead, Z, n, T, W, W2]
  --> this : (ip (dm a) v fun i => sg (gap G (18014398509481984 + ∑ x ∈ range n, mq (W x) (fetch (W2 x) (base (yp (yk (f + x))) c + (yo a + i)))) (Z + fetch (h % 256) (base h c + (yo a + i)))) / ↑G) + (0 - 16 * 45) * v 0 ≤ ip (dm a) v fun j => ∑ i ∈ range n, ↑(wt i) / 2 ^ 56 * HV (yp (yk (f + i))) c a j - HV h c a j
  replace := (add_lt_add_left p _).trans_le this
  --> this : 0 + (0 - 16 * 45) * v 0 < …
  simp only [merge, min_eq_left l, XV, ip, mul_sub, mul_sum, sum_sub_distrib] at this ⊢
  --> this : 0 + (0 - 16 * 45) * v 0 < ∑ x ∈ range (dm a), ∑ i ∈ range n, v x * (↑(wt i) / 2 ^ 56 * HV (yp (yk (f + i))) c a x) - ∑ x ∈ range (dm a), v x * HV h c a x
  --> ⊢ ∑ i ∈ range (dm a), v i * HV h c a i - 720 * v 0 < ∑ x ∈ range (yc m), ∑ i ∈ range (dm a), ↑(yl (YA m + x)) / 4096 * ((1 + ↑(yi (yk (YA m + x))) / 2 ^ 44) * (v i * HV (yp (yk (YA m + x))) c a i))
  rw [sum_comm, lt_sub_iff_add_lt] at this
  --> this : 0 + (0 - 16 * 45) * v 0 + … < ∑ y ∈ range n, ∑ x ∈ range (dm a), v x * (↑(wt y) / 2 ^ 56 * HV (yp (yk (f + y))) c a x)
  refine lt_of_eq_of_lt (by ring) (this.trans_eq ?_)
  --> ⊢ ∑ y ∈ range n, ∑ x ∈ range (dm a), v x * (↑(wt y) / 2 ^ 56 * HV (yp (yk (f + y))) c a x) = …
  congr! 2; simp only [wt, f]; push_cast; /-> a✝¹ : x✝¹ ∈ range (yc m);  a✝ : x✝ ∈ range (dm a)  ⊢ v x✝ * (↑(yl (YA m + x✝¹)) * (17592186044416 + ↑(yi (yk (YA m + x✝¹)))) / 2 ^ 56 * HV (yp (yk (YA m + x✝¹))) c a x✝) = ↑(yl (YA m + x✝¹)) / 4096 * ((1 + ↑(yi (yk (YA m + x✝¹))) / 2 ^ 44) * (v x✝ * HV (yp (yk (YA m + x✝¹))) c a x✝)) -/ ring

theorem fac_eq (c : Bool) : tilt (bet / 1048576) c = fac c.toNat / 2 ^ 20 := by cases c <;> norm_num [tilt, fac]

def RVec (j : ℕ) : Vec := fun i => sg (RV (j * nD + i))

theorem RVec_root (l : k < nD) : RVec nQ k = 2 ^ 51 * co rE k := by
  have := (fInit k l).1
  --> this : RV (nQ * nD + k) + 1125899906842624 = 18014398509481984 + cf rE k * 524288
  rify at this; simp only [RVec, sg, co]; /-> this : ↑(RV (nQ * nD + k)) + 1125899906842624 = 18014398509481984 + ↑(cf rE k) * 524288  ⊢ ↑(RV (nQ * nD + k)) - 2 ^ 54 = 2 ^ 51 * ((↑(cf rE k) - 2147483648) / 4294967296) -/ linarith

def model : Dual where
  β := bet / 1048576
  F := cst 2
  nK := nK
  nA := nA
  nN := nN
  g a := yg a / 68719476736
  s a := ys a / 68719476736
  τ := tau
  e := RVec nQ
  G := Gm
  K := InK
  w v := log (v 0 / 2 ^ 51)
  X k c := XV k c.toNat
  M0 := merge (2 * nN)
  M k b := merge (2 * k + b.toNat)
  β0 := by simpa using fSize.2.2.2.2.2.2.1
  β1 := by grw [fSize.2.2.2.2.2.2.2.1]; /-> ⊢ ↑1048576 / 1048576 ≤ 1 -/ simp
  KA := fSize.2.1
  gs a l := by have := (fAge a (by omega)).2.2.2.2.2.2; /-> this : 0 < yg a ∧ 0 < ys a ∧ ys a ≤ 68719476736 ∧ ∀ i < dm a, ya (yo a + i) = a ∧ grow a i < nR ∧ 2 * ln (grow a i) ≤ nD  ⊢ 0 < ↑(yg a) / 68719476736 ∧ 0 < ↑(ys a) / 68719476736 -/ simpa using ⟨this.1, this.2.1⟩
  tau a l := fTau a (by omega)
  base a l v K c := by
    --> ⊢ 0 < (merge (2 * nN)).f fun x => XV x c.toNat a v
    refine lt_of_eq_of_lt ?_ (cone_spec le_rfl fBase.2 c.toNat_lt l K)
    --> ⊢ 0 = ip (dm a) v (HV 512 c.toNat a) - 720 * v 0
    rw [ip_congr (w := fun i => if i = 0 then 720 else 0) fun i li => by
      --> i : ℕ;  li : i < dm a  ⊢ HV 512 c.toNat a i = if i = 0 then 720 else 0
      norm_num [HV, sg, fBase.1 _ c.toNat_lt a (by omega) i li]]
    --> ⊢ 0 = (ip (dm a) v fun i => if i = 0 then 720 else 0) - 720 * v 0
    simp [ip, (fAge a (by omega)).2.1, mul_comm]
  step a l v K c b k lk := by
    --> ⊢ ↑(yg a) / 68719476736 * tilt (↑bet / 1048576) c * XV k c.toNat (min (a + 1) nA) v + (↑(ys a) / 68719476736 * tilt (↑bet / 1048576) !c) * XV k (!c).toNat 0 (Gm a v) ≤ (merge (2 * k + b.toNat)).f fun x => XV x (c ^^ b).toNat a v
    have hb := b.toNat_lt
    --> hb : b.toNat < 2
    have s := step_spec (m := (c ^^ b).toNat) (c := c.toNat) lk hb (by cases b <;> cases c <;> rfl) l K
    --> s : ↑(yg a) * ↑(fac c.toNat) / 2 ^ 56 * XV k c.toNat (min (a + 1) nA) v + ↑(ys a) * ↑(fac (1 - c.toNat)) / 2 ^ 56 * XV k (1 - c.toNat) 0 (Gm a v) + 720 * v 0 ≤ ip (dm a) v (HV (out k b.toNat) (c ^^ b).toNat a)
    simp only [fac_eq, show (!c).toNat = 1 - c.toNat by cases c <;> rfl]
    --> ⊢ ↑(yg a) / 68719476736 * (↑(fac c.toNat) / 2 ^ 20) * XV k c.toNat (min (a + 1) nA) v + ↑(ys a) / 68719476736 * (↑(fac (1 - c.toNat)) / 2 ^ 20) * XV k (1 - c.toNat) 0 (Gm a v) ≤ …
    have m := fMerge (2 * k + b.toNat) (by omega)
    --> m : yc (2 * k + b.toNat) = 1 ∧ yi (yk (YA (2 * k + b.toNat))) = 0 ∧ yp (yk (YA (2 * k + b.toNat))) = out ((2 * k + b.toNat) / 2) ((2 * k + b.toNat) % 2) ∨ cone (2 * k + b.toNat) (out ((2 * k + b.toNat) / 2) ((2 * k + b.toNat) % 2)) 70368744177664 = 0
    rw [show (2 * k + b.toNat) / 2 = k by omega, Nat.mul_add_mod_self_left, Nat.mod_eq_of_lt hb] at m
    --> m : yc (2 * k + b.toNat) = 1 ∧ yi (yk (YA (2 * k + b.toNat))) = 0 ∧ yp (yk (YA (2 * k + b.toNat))) = out k b.toNat ∨ cone (2 * k + b.toNat) (out k b.toNat) 70368744177664 = 0
    obtain ⟨p, q, r⟩ | z := m
    --> m : ℕ;  p : yc (2 * k + b.toNat) = 1;  q : yi (yk (YA (2 * k + b.toNat))) = 0
    --> r : yp (yk (YA (2 * k + b.toNat))) = out k b.toNat
    · have w := (fMix (2 * k + b.toNat) (by omega)).2.1
      --> w : ∑ i ∈ range (yc (2 * k + b.toNat)), yl (YA (2 * k + b.toNat) + i) = 4096
      simp only [merge, min_eq_left (by omega : 2 * k + b.toNat ≤ 2 * nN), p, sum_range_one, add_zero] at w ⊢
      --> w : yl (YA (2 * k + b.toNat)) = 4096
      --> ⊢ … ≤ ↑(yl (YA (2 * k + b.toNat))) / 4096 * XV (yk (YA (2 * k + b.toNat))) (c ^^ b).toNat a v
      rw [w, XV.eq_1 (yk _), q, r]; push_cast; /-> ⊢ … ≤ 4096 / 4096 * ((1 + 0 / 2 ^ 44) * ip (dm a) v (HV (out k b.toNat) (c ^^ b).toNat a)) -/ linarith [l1_pos K.l1 (by simp)]
    --> m : ℕ;  z : cone (2 * k + b.toNat) (out k b.toNat) 70368744177664 = 0
    all_goals linarith [cone_spec (by omega) z (c ^^ b).toNat_lt l K]
  tail a l g v K k lk c := by
    --> ⊢ rexp (log (v 0 / 2 ^ 51)) * XV k c.toNat 0 (RVec nQ) ≤ XV k c.toNat 0 (Gm a v)
    have := l1_pos K.l1 (by simp)
    --> this : 0 < v 0
    rw [exp_log (by positivity), XV, XV, mul_left_comm, dm0, ip, ip, mul_sum]
    --> ⊢ (1 + ↑(yi k) / 2 ^ 44) * ∑ i ∈ range nD, v 0 / 2 ^ 51 * (RVec nQ i * HV (yp k) c.toNat 0 i) ≤ (1 + ↑(yi k) / 2 ^ 44) * ∑ i ∈ range nD, Gm a v i * HV (yp k) c.toNat 0 i
    congr! 2 with i m
    --> i : ℕ;  m : i ∈ range nD
    --> ⊢ v 0 / 2 ^ 51 * (RVec nQ i * HV (yp k) c.toNat 0 i) = Gm a v i * HV (yp k) c.toNat 0 i
    simp [RVec_root (mem_range.1 m), Gm, ip, (fAge a (by omega)).2.2.2.1.resolve_left g.not_gt, grow, g.not_gt]; /-> ⊢ v 0 / 2 ^ 51 * (2 ^ 51 * co rE i * HV (yp k) c.toNat 0 i) = v 0 * co rE i * HV (yp k) c.toNat 0 i -/ ring

end

end

section -- L.Src


/-! The reference vectors on the source side. -/
noncomputable section
open Real Finset Numerics
attribute [local irreducible] zoom mq Numerics.pair xstep less sqr RS RV nD nK nA nS KE MG ZE

def Dom (c : ℝ) (v u : Vec) : Prop := ∀ h, InU h → c * ip nD v h ≤ ip nD u h
def NU (h : Vec) : ℝ := par 16 * Nm rU nD h

def ssq (f : ℕ → ℕ) (b c j : ℕ) : ℕ :=
  if ∑ k ∈ range (dm (b % nK)), bad (less (f k) c (RV (j * nD + k))) = 0 then
    if b = nK then normN (rR + b * nD) (dm (b % nK)) fun k => less (f k) c (RV (j * nD + k))
    else ∑ k ∈ range (dm (b % nK)), sqr (dotN (fun k => less (f k) c (RV (j * nD + k))) (rR + b * nD + k) 0)
  else 72057594037927936

def distN (f : ℕ → ℕ) (b c j : ℕ) : ℝ := root (ssq f b c j)

variable {f : ℕ → ℕ} {b c j e : ℕ} {u v h : Vec} {x : ℝ}

theorem NU_nonneg (h) : 0 ≤ NU h := mul_nonneg (by simp) nrm_nonneg
theorem distN_nonneg : 0 ≤ distN f b c j := by unfold distN root; /-> ⊢ 0 ≤ if ssq f b c j < 72057594037927936 then √(↑(ssq f b c j) + 1 / 3) * 131072 else 9223372036854775808 -/ positivity
theorem ZE_pos (e) : 0 < ZE e := by unfold ZE zoom; /-> ⊢ 0 < 9223372036854775808 / max 67108864 ((dotR (lrow e) ((nQ + e / nK) * nD) - 4611686018427387904) / 32768) * 33554432 + 1 -/ positivity

variable [H : Fact Facts]

theorem Dom.le (d : Dom x v u) (p : 0 < x) : model.Le (log x) v u := fun k l c => by
  --> ⊢ rexp (log x) * model.X k c 0 v ≤ model.X k c 0 u
  simp only [model, XV, dm0]
  --> ⊢ rexp (log x) * ((1 + ↑(yi k) / 2 ^ 44) * ip nD v (HV (yp k) c.toNat 0)) ≤ (1 + ↑(yi k) / 2 ^ 44) * ip nD u (HV (yp k) c.toNat 0)
  grw [exp_log p, mul_left_comm, d _ (head_spec l c.toNat_lt).2]

theorem dist_spec (l : b ≤ nK) (s : distN f b c j < 4611686018427387904) (h : Vec) :
    c / 2 ^ 56 * ip (dm (b % nK)) (RVec j) (fun i => ip nD (link b i) h) - distN f b c j * NU h ≤
      ip (dm (b % nK)) (fun i => sg (f i)) fun i => ip nD (link b i) h := by
  have d := (fAge (b % nK) (by have := b.mod_lt fSize.1; have := fSize.2.1; omega)).2.2.1
  --> d : dm (b % nK) ≤ nD
  have n : Nm (rR + b * nD) (dm (b % nK)) (fun i => sg (f i) - c / 2 ^ 56 * RVec j i) ≤ distN f b c j := by
    have g := (ite_ne_right_iff.1 (root_lt s).ne).1
    --> g : ∑ k ∈ range (dm (b % nK)), bad (less (f k) c (RV (j * nD + k))) = 0
    simp only [distN, ssq, if_pos g] at s ⊢
    --> s : root (if b = nK then normN (rR + b * nD) (dm (b % nK)) fun k => less (f k) c (RV (j * nD + k)) else ∑ k ∈ range (dm (b % nK)), sqr (dotN (fun k => less (f k) c (RV (j * nD + k))) (rR + b * nD + k) 0)) < 4611686018427387904
    --> ⊢ … ≤ root (if b = nK then normN (rR + b * nD) (dm (b % nK)) fun k => less (f k) c (RV (j * nD + k)) else ∑ k ∈ range (dm (b % nK)), sqr (dotN (fun k => less (f k) c (RV (j * nD + k))) (rR + b * nD + k) 0))
    have z (k i) := ip_close (fR b (by omega) k i).1 d zero_le_two fun i l => less_spec (Rng.get g i l).1
    --> z : ∀ k < dm (b % nK), |(ip (dm (b % nK)) (co (rR + b * nD + k)) fun i => sg (f i) - ↑c / 2 ^ 56 * sg (RV (j * nD + i))) - ip (dm (b % nK)) (co (rR + b * nD + k)) fun i => sg (less (f i) c (RV (j * nD + i)))| ≤ 80 * 2
    split_ifs at s ⊢
    --> h✝ : b = nK
    --> s : root (normN (rR + b * nD) (dm (b % nK)) fun k => less (f k) c (RV (j * nD + k))) < 4611686018427387904
    --> ⊢ … ≤ root (normN (rR + b * nD) (dm (b % nK)) …)
    · exact norm_spec d s fun k i => (z k i).trans (by norm_num)
    --> h✝ : ¬b = nK;  s : root (∑ k ∈ range (dm (b % nK)), …) < 4611686018427387904
    --> ⊢ … ≤ root (∑ k ∈ range (dm (b % nK)), …)
    refine root_spec s fun k i => ?_
    --> k : ℕ;  i : k < dm (b % nK)  ⊢ |(ip (dm (b % nK)) (co (rR + b * nD + k)) …) - (↑… - 2 ^ 62)| ≤ 256
    simp only [abs_le, RVec]; /-> ⊢ -256 ≤ (ip (dm (b % nK)) (co (rR + b * nD + k)) fun i => sg (f i) - ↑c / 2 ^ 56 * sg (RV (j * nD + i))) - … ∧ (ip (dm (b % nK)) (co (rR + b * nD + k)) fun i => sg (f i) - ↑c / 2 ^ 56 * sg (RV (j * nD + i))) - (↑(dotN (fun k => less (f k) c (RV (j * nD + k))) (rR + b * nD + k) 0) - 2 ^ 62) ≤ 256 -/ constructor <;> linarith only [abs_le.1 (z k i), dot0_spec (fR b (by omega) k i) d g]
  have := NU_nonneg h
  --> this : 0 ≤ NU h
  have k := link_ge l (fun i => sg (f i) - c / 2 ^ 56 * RVec j i) h
  --> k : -((Nm (rR + b * nD) (dm (b % nK)) fun i => sg (f i) - ↑c / 2 ^ 56 * RVec j i) * (↑(par 16) * Nm rU nD h)) ≤ ip (dm (b % nK)) (fun i => sg (f i) - ↑c / 2 ^ 56 * RVec j i) fun i => ip nD (link b i) h
  grw [← NU, n] at k
  --> k : -(distN f b c j * NU h) ≤ …
  simp only [ip.eq_1 (dm _), sub_mul, sum_sub_distrib, mul_assoc, ← mul_sum] at k ⊢
  --> k : -(distN f b c j * NU h) ≤ ∑ x ∈ range (dm (b % nK)), sg (f x) * ip nD (link b x) h - ↑c / 2 ^ 56 * ∑ i ∈ range (dm (b % nK)), RVec j i * ip nD (link b i) h
  --> ⊢ ↑c / 2 ^ 56 * ∑ i ∈ range (dm (b % nK)), RVec j i * ip nD (link b i) h - distN f b c j * NU h ≤ ∑ i ∈ range (dm (b % nK)), sg (f i) * ip nD (link b i) h
  linarith

theorem dist_top (s : distN f nK c j < 4611686018427387904) (h : Vec) :
    c / 2 ^ 56 * ip nD (RVec j) h - distN f nK c j * NU h ≤ ip nD (fun i => sg (f i)) h := by
  have e (v) : ip nD v (fun i => ip nD (link nK i) h) = ip nD v h := ip_congr fun i l => by simp [ip, link, l]
  simpa only [Nat.mod_self, dm0, e] using dist_spec le_rfl s h

theorem MG_spec (l : j < nH) : MG j ≤ 2 ^ 50 ∧ ∀ h, InU h → MG j * NU h ≤ ip nD (RVec (nQ + j)) h := by
  obtain ⟨q, p, -⟩ := fHead j l
  --> q : xq j < nQ;  p : 0 < MG j
  have e : MG j = min (xs j * par 17 * 65536 / par 16 : ℝ) 1125899906842624 -
    distN (fun k => RV ((nQ + j) * nD + k)) nK (xs j * 1099511627776) (xq j) := by unfold MG distN; rewrite [ssq.eq_1, if_pos (Eq.refl nK)]; unfold normN normV coarse unitN; rfl
  refine ⟨by grw [e, ← distN_nonneg, min_le_right]; norm_num, fun h U => ?_⟩
  --> h : Vec;  U : InU h
  grw [e, min_le_right, sub_pos] at p
  --> p : distN (fun k => RV ((nQ + j) * nD + k)) nK (xs j * 1099511627776) (xq j) < 1125899906842624
  refine le_trans ?_ (dist_top (p.trans (by norm_num)) h)
  --> ⊢ MG j * NU h ≤ ↑(xs j * 1099511627776) / 2 ^ 56 * ip nD (RVec (xq j)) h - distN (fun k => RV ((nQ + j) * nD + k)) nK (xs j * 1099511627776) (xq j) * NU h
  have : ip nD (RVec (xq j)) h = par 17 * 2 ^ 32 * ip nD (co (rQ + xq j)) h := by
    simp only [ip, mul_sum, RVec, sg, co]; congr! 1 with k m
    --> k : ℕ;  m : k ∈ range nD
    --> ⊢ (↑(RV (xq j * nD + k)) - 2 ^ 54) * h k = ↑(par 17) * 2 ^ 32 * ((↑(cf (rQ + xq j) k) - 2147483648) / 4294967296 * h k)
    have := (fInit k (mem_range.1 m)).2 _ q
    --> this : RV (xq j * nD + k) + 2147483648 * par 17 = 18014398509481984 + cf (rQ + xq j) k * par 17
    rify at this; /-> this : ↑(RV (xq j * nD + k)) + 2147483648 * ↑(par 17) = 18014398509481984 + ↑(cf (rQ + xq j) k) * ↑(par 17) -/ linear_combination h k * this
  have _ := NU_nonneg h
  --> x✝ : 0 ≤ NU h
  grw [e, min_le_left, this, ← U.q _ q, NU]
  --> ⊢ (↑(xs j) * ↑(par 17) * 65536 / ↑(par 16) - …) * (↑(par 16) * Nm rU nD h) ≤ ↑(xs j * 1099511627776) / 2 ^ 56 * (↑(par 17) * 2 ^ 32 * Nm rU nD h) - distN (fun k => RV ((nQ + j) * nD + k)) nK (xs j * 1099511627776) (xq j) * (↑(par 16) * Nm rU nD h)
  have := fPsd.1
  --> this : 0 < par 16
  apply le_of_eq; push_cast; /-> ⊢ … = ↑(xs j) * 1099511627776 / 2 ^ 56 * (↑(par 17) * 2 ^ 32 * Nm rU nD h) - … -/ field

theorem xstep_dom (e o) (g : Rng nD fun i => f (o + i)) (w : Rng nD fun k => xstep (ZE e) k (dotN f (rC + e % nK * nD + k) o)) :
    Dom (72057594037927936 / ZE e) (fun k => sg (xstep (ZE e) k (dotN f (rC + e % nK * nD + k) o)))
      (Gm (e % nK) fun i => sg (f (o + i))) := by
  intro h U
  --> h : Vec;  U : InU h  ⊢ 72057594037927936 / ↑(ZE e) * ip nD … h ≤ ip nD … h
  have l := e.mod_lt fSize.1
  --> l : e % nK < nK
  have z0 := ZE_pos e
  --> z0 : 0 < ZE e
  generalize e % nK = b, ZE e = z at *
  --> b z : ℕ;  w : Rng nD fun k => xstep z k (dotN f (rC + b * nD + k) o);  l : b < nK;  z0 : 0 < z
  --> ⊢ 72057594037927936 / ↑z * ip nD (fun k => sg (xstep z k (dotN f (rC + b * nD + k) o))) h ≤ ip nD (Gm b fun i => sg (f (o + i))) h
  have d := (fAge b (by have := fSize.2.1; omega)).2.2.1
  --> d : dm b ≤ nD
  have := bump (B := (z / 35184372088832 : ℕ) + 64) (e := 2 + 50 * z / 2 ^ 56)
    (w := fun k => sg (xstep z k (dotN f (rC + b * nD + k) o)))
    (u := fun k => z / 2 ^ 56 * Gm b (fun i => sg (f (o + i))) k) U.l1 nD_pos le_rfl fun k i => by
      --> k : ℕ;  i : k < nD
      --> ⊢ |↑z / 2 ^ 56 * Gm b (fun i => sg (f (o + i))) k - … - if k = 0 then ↑(z / 35184372088832) + 64 else 0| ≤ 2 + 50 * ↑z / 2 ^ 56
      obtain ⟨r, s, t⟩ := fC b l k i
      --> r : rC + b * nD + k < nR;  s : 2 * ln (rC + b * nD + k) ≤ dm b
      --> t : ∀ i < dm b, cf (rC + b * nD + k) i = cf (grow b i) k
      obtain ⟨p, q⟩ := dot_spec (f := f) (o := o) ⟨r, s⟩ d (all_zero.2 fun i l => all_zero.1 g i (l.trans_le d))
      --> p : ↑(dotN f (rC + b * nD + k) o) - 2 ^ 62 ≤ ip (dm b) (co (rC + b * nD + k)) fun i => sg (f (o + i))
      --> q : (ip (dm b) (co (rC + b * nD + k)) fun i => sg (f (o + i))) ≤ ↑(dotN f (rC + b * nD + k) o) - 2 ^ 62 + 50
      rw [Gm, ip_congr (w := co (rC + b * nD + k)) fun i l => by rw [co, co, t i l], ip_comm, abs_le]
      --> ⊢ (-(2 + 50 * ↑z / 2 ^ 56) ≤ (↑z / 2 ^ 56 * ip (dm b) (co (rC + b * nD + k)) fun i => sg (f (o + i))) - … - …) ∧ ((↑z / 2 ^ 56 * ip (dm b) (co (rC + b * nD + k)) fun i => sg (f (o + i))) - sg (xstep z k (dotN f (rC + b * nD + k) o)) - if k = 0 then ↑(z / 35184372088832) + 64 else 0) ≤ 2 + 50 * ↑z / 2 ^ 56
      constructor <;> nlinarith only [abs_le.1 (xstep_spec (w.get k i).1), p, q, z.cast_nonneg (α := ℝ)]
  --> this : (ip nD h fun k => sg (xstep z k (dotN f (rC + b * nD + k) o))) + (↑(z / 35184372088832) + 64 - (2 + 50 * ↑z / 2 ^ 56) * 31) * h 0 ≤ ip nD h fun k => ↑z / 2 ^ 56 * Gm b (fun i => sg (f (o + i))) k
  simp only [ip, mul_left_comm (h _), ← mul_sum] at this
  --> this : ∑ x ∈ range nD, h x * sg (xstep z x (dotN f (rC + b * nD + x) o)) + … ≤ ↑z / 2 ^ 56 * ∑ i ∈ range nD, h i * Gm b (fun i => sg (f (o + i))) i
  have y := mul_le_mul_of_nonneg_right (div_up z 35184372088832) (l1_pos U.l1 (by simp)).le
  --> y : ↑z / ↑35184372088832 * h 0 ≤ (↑(z / 35184372088832) + 1) * h 0
  rw [div_mul_eq_mul_div, div_le_iff₀ (Nat.cast_pos.2 z0), ip_comm, ip, ip_comm, ip]
  --> ⊢ 72057594037927936 * ∑ i ∈ range nD, h i * sg (xstep z i (dotN f (rC + b * nD + i) o)) ≤ (∑ i ∈ range nD, h i * Gm b (fun i => sg (f (o + i))) i) * ↑z
  push_cast at y
  --> y : ↑z / 35184372088832 * h 0 ≤ (↑(z / 35184372088832) + 1) * h 0
  nlinarith only [this, y, l1_pos U.l1 (by simp), z.cast_nonneg (α := ℝ)]

theorem edge_div (j) (l : b < nK) : (j * nK + b) / nK = j ∧ (j * nK + b) % nK = b :=
  ⟨Nat.div_eq_of_lt_le (by simp) (by grind only), Nat.mul_add_mod_of_lt l⟩

theorem kid_dom (l : e / nK < nH) (w : Rng nD (kid e)) :
    Dom (72057594037927936 / ZE e) (fun k => sg (kid e k)) (Gm (e % nK) (RVec (nQ + e / nK))) :=
  xstep_dom (f := RV) e _ (fRng (nQ + e / nK) (by omega)) w

theorem KE_spec (hj : j < nH) (hb : b < nK) :
    Dom (KE (j * nK + b) / (ZE (j * nK + b) / 72057594037927936)) (RVec (nQ + nx (j * nK + b))) (Gm b (RVec (nQ + j))) := by
  intro h U
  --> h : Vec;  U : InU h
  --> ⊢ KE (j * nK + b) / … * ip nD (RVec (nQ + nx (j * nK + b))) h ≤ ip nD (Gm b (RVec (nQ + j))) h
  have l := (fHead j hj).2.2.2.2 b hb
  --> l : nx (j * nK + b) < nH
  have p := ((fBell j hj).1 b hb).1
  --> p : 0 < KE (j * nK + b)
  have k := kid_dom (e := j * nK + b)
  --> k : (j * nK + b) / nK < nH → Rng nD (kid (j * nK + b)) → Dom (72057594037927936 / ↑(ZE (j * nK + b))) (fun k => sg (kid (j * nK + b) k)) (Gm ((j * nK + b) % nK) (RVec (nQ + (j * nK + b) / nK)))
  simp only [edge_div j hb] at k
  --> k : j < nH → Rng nD (kid (j * nK + b)) → Dom … (fun k => sg (kid (j * nK + b) k)) (Gm b (RVec (nQ + j)))
  generalize j * nK + b = e at *
  --> e : ℕ;  l : nx e < nH;  p : 0 < KE e
  --> k : j < nH → Rng nD (kid e) → Dom (72057594037927936 / ↑(ZE e)) (fun k => sg (kid e k)) (Gm b (RVec (nQ + j)))
  --> ⊢ KE e / (↑(ZE e) / 72057594037927936) * ip nD (RVec (nQ + nx e)) h ≤ ip nD (Gm b (RVec (nQ + j))) h
  have q : KE e = if ∑ k ∈ range nD, bad (kid e k) = 0 then
      if ∑ k ∈ range nD, (if kid e k = RV ((nQ + nx e) * nD + k) then 0 else 1) = 0 then 1
      else 1 - distN (kid e) nK 72057594037927936 (nQ + nx e) / MG (nx e) else 0 := by unfold KE distN; rewrite [ssq.eq_1, if_pos (Eq.refl nK)]; unfold normN normV coarse unitN; rfl
  rw [q] at p ⊢
  --> p : 0 < if ∑ k ∈ range nD, bad (kid e k) = 0 then if (∑ k ∈ range nD, if kid e k = RV ((nQ + nx e) * nD + k) then 0 else 1) = 0 then 1 else 1 - distN (kid e) nK 72057594037927936 (nQ + nx e) / MG (nx e) else 0
  --> ⊢ (if ∑ k ∈ range nD, bad (kid e k) = 0 then if (∑ k ∈ range nD, if kid e k = RV ((nQ + nx e) * nD + k) then 0 else 1) = 0 then 1 else 1 - distN (kid e) nK 72057594037927936 (nQ + nx e) / MG (nx e) else 0) / (↑(ZE e) / 72057594037927936) * ip nD (RVec (nQ + nx e)) h ≤ ip nD (Gm b (RVec (nQ + j))) h
  have g := (ite_ne_right_iff.1 p.ne').1
  --> g : ∑ k ∈ range nD, bad (kid e k) = 0
  have z0 := ZE_pos e
  --> z0 : 0 < ZE e
  obtain ⟨m1, m2⟩ := MG_spec l
  --> m1 : MG (nx e) ≤ 2 ^ 50;  m2 : ∀ (h : Vec), InU h → MG (nx e) * NU h ≤ ip nD (RVec (nQ + nx e)) h
  have m0 := (fHead _ l).2.1
  --> m0 : 0 < MG (nx e)
  grw [← k hj g h U, div_eq_inv_mul, inv_div, mul_assoc]; gcongr
  --> ⊢ … * ip nD (RVec (nQ + nx e)) h ≤ ip nD (fun k => sg (kid e k)) h
  rw [if_pos g] at p ⊢
  --> p : 0 < if (∑ k ∈ range nD, if kid e k = RV ((nQ + nx e) * nD + k) then 0 else 1) = 0 then 1 else 1 - distN (kid e) nK 72057594037927936 (nQ + nx e) / MG (nx e)
  --> ⊢ (if … then 1 else …) * ip nD (RVec (nQ + nx e)) h ≤ ip nD (fun k => sg (kid e k)) h
  split_ifs at p ⊢ with c
  --> c : (∑ k ∈ range nD, if kid e k = RV ((nQ + nx e) * nD + k) then 0 else 1) = 0;  p : 0 < 1
  --> ⊢ 1 * ip nD (RVec (nQ + nx e)) h ≤ ip nD (fun k => sg (kid e k)) h
  · rw [one_mul]; /-> ⊢ ip nD (RVec (nQ + nx e)) h ≤ ip nD (fun k => sg (kid e k)) h -/ exact sum_le_sum fun k m => by simp only [RVec, ite_zero.1 (sum_eq_zero_iff.1 c k m), le_rfl]
  --> c : ¬(∑ k ∈ range nD, if kid e k = RV ((nQ + nx e) * nD + k) then 0 else 1) = 0
  --> p : 0 < 1 - distN (kid e) nK 72057594037927936 (nQ + nx e) / MG (nx e)
  --> ⊢ (1 - …) * ip nD (RVec (nQ + nx e)) h ≤ ip nD (fun k => sg (kid e k)) h
  rw [sub_pos, div_lt_one m0] at p
  --> p : distN (kid e) nK 72057594037927936 (nQ + nx e) < MG (nx e)
  grw [← dist_top (p.trans (by linarith)) h, (le_div_iff₀' m0).2 (m2 h U)]
  --> ⊢ … ≤ ↑72057594037927936 / 2 ^ 56 * ip nD (RVec (nQ + nx e)) h - distN (kid e) nK 72057594037927936 (nQ + nx e) * (ip nD (RVec (nQ + nx e)) h / MG (nx e))
  · apply le_of_eq; push_cast; /-> ⊢ … = 72057594037927936 / 2 ^ 56 * ip nD (RVec (nQ + nx e)) h - … -/ ring
  --> ⊢ 0 ≤ distN (kid e) nK 72057594037927936 (nQ + nx e)
  exact distN_nonneg

theorem mix_eq (f : ℕ → ℕ) (φ : Vec) : model.mix (fun i => sg (f i)) φ = rest (f 0) + ∑ b ∈ range nK, pl b * φ b := by
  norm_num [Dual.mix, model, rest, pR, pl, sg]

theorem least_le {p n} (l : p < n) : least j (sh p) n ≤ dotR (rP + p) (j * nD) - 4611686018427387904 := by
  induction l <;> rewrite [least] <;> simp only [Nat.succ_ne_zero, ↓reduceIte, Nat.succ_sub_one, min_le_iff, le_refl, or_true, true_or, *]

theorem MK_spec {p} (l : j < nH) (i : p < nP) : 0 < MK j (sh p) ∧
    Nm (rX + sh p * nD) nD (RVec (nQ + j)) + MK j (sh p) ≤ ip nD (co (rP + p)) (RVec (nQ + j)) := by
  have m := (fHead j l).2.2.1.2 _ (fP.1 p i).1
  --> m : 0 < MK j (sh p)
  have e := (MK.eq_1 j (sh p)).le
  --> e : MK j (sh p) ≤ ↑(least (nQ + j) (sh p) nP) - root2 (∑ kk ∈ range nD, mag2 (dotR (rX + sh p * nD + kk) ((nQ + j) * nD)))
  grw [least_le i, show dotR = dotN RV from rfl] at e
  --> e : MK j (sh p) ≤ ↑(dotN RV (rP + p) ((nQ + j) * nD) - 4611686018427387904) - root2 (∑ kk ∈ range nD, mag2 (dotN RV (rX + sh p * nD + kk) ((nQ + j) * nD)))
  exact ⟨m, (add_le_add le_rfl e).trans (shape_spec (f := RV) (fRng (nQ + j) (by omega)) i (m.trans_le e) rfl)⟩

theorem ref_inK (l : j < nH) : InK (RVec (nQ + j)) :=
  ⟨mod_cast l1_of (f := fun i => RV ((nQ + j) * nD + i)) (fHead j l).2.2.1.1, fun p i => by linarith [MK_spec l i]⟩

theorem near_inK (l : j < nH) (g : Rng nD f) (d : Rng nD fun k => less (f k) c (RV ((nQ + j) * nD + k)))
    (o : ∑ k ∈ range nD, mag (f k) < 45 * (f 0 - 18014398509481984))
    (h : ∑ s ∈ range nX, (if (∑ k ∈ range nD, kw (s * nD + k) * ((mag (less (f k) c (RV ((nQ + j) * nD + k))) + 2) / 1048576 + 1) : ℕ) <
      c / 72057594037927936 * MK j s then 0 else ∑ p ∈ range nP, if sh p = s then
      if root2 (∑ k ∈ range nD, mag2 (dotN f (rX + s * nD + k) 0)) < (dotN f (rP + p) 0 - 4611686018427387904 : ℕ)
      then 0 else 1 else 0) = 0) : InK fun i => sg (f i) := by
  refine ⟨mod_cast l1_of o, fun p i => ?_⟩
  --> p : ℕ;  i : p < nP
  --> ⊢ (Nm (rX + sh p * nD) nD fun i => sg (f i)) < ip nD (co (rP + p)) fun i => sg (f i)
  obtain ⟨h, -⟩ | ⟨-, h⟩ := ite_eq_iff.1 (all_zero.1 h _ (fP.1 p i).1)
  --> h : ↑(∑ k ∈ range nD, kw (sh p * nD + k) * …) < ↑c / 72057594037927936 * MK j (sh p)
  · refine near_spec i (div_nonneg c.cast_nonneg (Nat.ofNat_nonneg 72057594037927936)) (MK_spec l i).2 (lt_of_le_of_lt ?_ h)
    --> ⊢ ∑ i ∈ range nD, ↑(kw (sh p * nD + i)) / 1048576 * |sg (f i) - ↑c / OfNat.ofNat 72057594037927936 * RVec (nQ + j) i| ≤ ↑(∑ k ∈ range nD, kw (sh p * nD + k) * ((mag (less (f k) c (RV ((nQ + j) * nD + k))) + 2) / 1048576 + 1))
    push_cast
    --> ⊢ … ≤ ∑ x ∈ range nD, ↑(kw (sh p * nD + x)) * (↑((mag (less (f x) c (RV ((nQ + j) * nD + x))) + 2) / 1048576) + 1)
    refine sum_le_sum fun k m => ?_
    --> k : ℕ;  m : k ∈ range nD
    --> ⊢ ↑(kw (sh p * nD + k)) / 1048576 * |sg (f k) - ↑c / OfNat.ofNat 72057594037927936 * RVec (nQ + j) k| ≤ ↑(kw (sh p * nD + k)) * (↑((mag (less (f k) c (RV ((nQ + j) * nD + k))) + 2) / 1048576) + 1)
    grw [← div_up, div_mul_comm, mul_comm]; push_cast; refine mul_le_mul_of_nonneg_left ?_ (Nat.cast_nonneg _)
    --> ⊢ … / 1048576 ≤ (↑(mag …) + 2) / 1048576
    rewrite [div_le_div_iff_of_pos_right Nat.ofNat_pos, mag_eq, ← sub_le_iff_le_add', show (72057594037927936 : ℝ) = 2 ^ 56 by norm_num]
    --> ⊢ |sg (f k) - ↑c / 2 ^ 56 * RVec (nQ + j) k| - |sg (less (f k) c (RV ((nQ + j) * nD + k)))| ≤ 2
    exact (abs_sub_abs_le_abs_sub _ _).trans (less_spec (d.get k (mem_range.1 m)).1)
  --> h : (∑ p_1 ∈ range nP, if sh p_1 = sh p then if root2 (∑ k ∈ range nD, mag2 (dotN f (rX + sh p * nD + k) 0)) < ↑(dotN f (rP + p_1) 0 - 4611686018427387904) then 0 else 1 else 0) = 0
  · have q := sub_pos.2 (ite_zero.1 ((if_pos rfl).symm.trans (all_zero.1 h p i)))
    --> q : 0 < ↑(dotN f (rP + p) 0 - 4611686018427387904) - root2 (∑ k ∈ range nD, mag2 (dotN f (rX + sh p * nD + k) 0))
    simpa only [zero_add] using (lt_add_of_pos_right _ q).trans_le (shape_spec (f := f) (o := 0) (by simpa only [zero_add]) i q rfl)

theorem LG_le (hj : j < nH) (hb : b < nK) : model.Le (LG (j * nK + b)) (RVec (nQ + nx (j * nK + b))) (Gm b (RVec (nQ + j))) :=
  (KE_spec hj hb).le (div_pos ((fBell j hj).1 b hb).1 (by simp [ZE_pos]))

theorem ref_lim : ∀ j < nH, model.Lim (RVec (nQ + j)) (xB j) :=
  Dual.cycle _ _ (fun j b => nx (j * nK + b)) (fun j b => LG (j * nK + b)) fun j l =>
    ⟨ref_inK l, by unfold RVec; rw [mix_eq, add_zero]; exact (fBell j l).2.2, fun b i => ⟨(fHead j l).2.2.2.2 b i, LG_le l i⟩⟩

theorem near_lim (hj : j < nH) (hb : b < nK) (c0 : 0 < c) (p : 0 < x) (q : x = if distN f b c (nQ + j) < 4611686018427387904 then
    KE (j * nK + b) - distN f b c (nQ + j) * ZE (j * nK + b) / (c * MG (nx (j * nK + b))) else 0) :
    x ≤ 1 ∧ model.Lim (Gm b fun i => sg (f i)) (xB (nx (j * nK + b)) + log (x * c / ZE (j * nK + b))) := by
  have l := (fHead j hj).2.2.2.2 b hb
  --> l : nx (j * nK + b) < nH
  have k1 := ((fBell j hj).1 b hb).2
  --> k1 : KE (j * nK + b) ≤ 1
  have k := KE_spec hj hb
  --> k : Dom (KE (j * nK + b) / (↑(ZE (j * nK + b)) / 72057594037927936)) (RVec (nQ + nx (j * nK + b))) (Gm b (RVec (nQ + j)))
  generalize j * nK + b = e at *
  --> e : ℕ;  q : x = if … then KE e - distN f b c (nQ + j) * ↑(ZE e) / (↑c * MG (nx e)) else 0
  --> l : nx e < nH;  k1 : KE e ≤ 1
  --> k : Dom (KE e / (↑(ZE e) / 72057594037927936)) (RVec (nQ + nx e)) (Gm b (RVec (nQ + j)))
  --> ⊢ x ≤ 1 ∧ model.Lim (Gm b fun i => sg (f i)) (xB (nx e) + log (x * ↑c / ↑(ZE e)))
  have g := (ite_ne_right_iff.1 (p.trans_eq q).ne').1
  --> g : distN f b c (nQ + j) < 4611686018427387904
  have z0 := ZE_pos e
  --> z0 : 0 < ZE e
  have m0 := (fHead _ l).2.1
  --> m0 : 0 < MG (nx e)
  have n0 := @distN_nonneg f b c (nQ + j)
  --> n0 : 0 ≤ distN f b c (nQ + j)
  rw [if_pos g] at q
  --> q : x = KE e - distN f b c (nQ + j) * ↑(ZE e) / (↑c * MG (nx e))
  refine ⟨by grw [q, k1]; exact sub_le_self _ (by positivity), (ref_lim _ l).le (Dom.le (fun h U => ?_) (by positivity)) le_rfl⟩
  --> h : Vec;  U : InU h
  --> ⊢ x * ↑c / ↑(ZE e) * ip nD (RVec (nQ + nx e)) h ≤ ip nD (Gm b fun i => sg (f i)) h
  have d := dist_spec hb.le g h
  --> d : (↑c / 2 ^ 56 * ip (dm (b % nK)) (RVec (nQ + j)) fun i => ip nD (link b i) h) - distN f b c (nQ + j) * NU h ≤ ip (dm (b % nK)) (fun i => sg (f i)) fun i => ip nD (link b i) h
  unfold link at d
  --> d : (↑c / 2 ^ 56 * ip (dm (b % nK)) (RVec (nQ + j)) fun i => ip nD (fun k => if b < nK then co (grow b i) k else ↑(if i = k then 1 else 0)) h) - distN f b c (nQ + j) * NU h ≤ ip (dm (b % nK)) (fun i => sg (f i)) fun i => ip nD (fun k => if b < nK then co (grow b i) k else ↑(if i = k then 1 else 0)) h
  simp only [Nat.mod_eq_of_lt hb, if_pos hb, ← ip_Gm] at d
  --> d : ↑c / 2 ^ 56 * ip nD (Gm b (RVec (nQ + j))) h - distN f b c (nQ + j) * NU h ≤ ip nD (Gm b fun i => sg (f i)) h
  grw [← d, ← k h U, (le_div_iff₀' m0).2 ((MG_spec l).2 h U), q]
  --> ⊢ (KE e - distN f b c (nQ + j) * ↑(ZE e) / (↑c * MG (nx e))) * ↑c / ↑(ZE e) * ip nD (RVec (nQ + nx e)) h ≤ ↑c / 2 ^ 56 * (KE e / (↑(ZE e) / 72057594037927936) * ip nD (RVec (nQ + nx e)) h) - distN f b c (nQ + j) * (ip nD (RVec (nQ + nx e)) h / MG (nx e))
  apply le_of_eq; /-> ⊢ (KE e - distN f b c (nQ + j) * ↑(ZE e) / (↑c * MG (nx e))) * ↑c / ↑(ZE e) * ip nD (RVec (nQ + nx e)) h = ↑c / 2 ^ 56 * (KE e / (↑(ZE e) / 72057594037927936) * ip nD (RVec (nQ + nx e)) h) - distN f b c (nQ + j) * (ip nD (RVec (nQ + nx e)) h / MG (nx e)) -/ field

theorem hope_pos (l : nx e < nH) (p : 0 < x) (q : x ≤ 1) : 0 < hope e x :=
  add_pos_of_pos_of_nonneg (by simp [(fBell _ l).2.1.ne']) (div_nonneg (by linarith) (by linarith))

omit H in
theorem flo_le (i) (h : c ≤ x) : flo x c i ≤ x := by
  induction i using Nat.strong_induction_on generalizing c with | _ i ih
  --> ih : ∀ m < i, ∀ {c : ℕ}, ↑c ≤ x → ↑(flo x c m) ≤ x
  rw [flo]; split_ifs with z l
  --> z : i = 0  ⊢ ↑c ≤ x
  exacts [h, ih _ (by omega) h, ih _ (by omega) (not_lt.1 l)]

theorem score_spec {s} (l : nx e < nH) (k : 0 < KE e) (p : 0 < score e c s) : root s < 4611686018427387904 ∧
    ∃ y : ℝ, 0 < y ∧ score e c s / 268435456 + y⁻¹ ≤ 64 ∧ 72057594037927936 * y ≤ KE e * c - root s * ZE e / MG (nx e) := by
  generalize q : score e c s = z at p ⊢
  --> z : ℕ;  q : score e c s = z;  p : 0 < z
  --> ⊢ root s < 4611686018427387904 ∧ ∃ y, 0 < y ∧ ↑z / 268435456 + y⁻¹ ≤ 64 ∧ …
  unfold score at q
  --> q : (have n := min 268435456 (isq s + 1); have y := KI e * (c / 268435456) / 268435456 - (n * (ZE e / 268435456 + 1) / MI (nx e) + 1); if s < n * n ∧ 0 < MI (nx e) ∧ 0 < y then 17179869184 - (72057594037927936 / y + 1) else 0) = z
  extract_lets n y at q
  --> n y : ℕ
  --> q : (if s < n * n ∧ 0 < MI (nx e) ∧ 0 < y then 17179869184 - (72057594037927936 / y + 1) else 0) = z
  obtain ⟨⟨a, m, y0⟩, rfl⟩ := (ite_eq_iff.1 q).resolve_right fun h => p.ne h.2
  --> a : s < n * n;  m : 0 < MI (nx e);  y0 : 0 < y;  p : 0 < 17179869184 - (72057594037927936 / y + 1)
  --> q : … = 17179869184 - (72057594037927936 / y + 1)
  --> ⊢ root s < 4611686018427387904 ∧ ∃ y_1, 0 < y_1 ∧ ↑(17179869184 - (72057594037927936 / y + 1)) / 268435456 + y_1⁻¹ ≤ 64 ∧ 72057594037927936 * y_1 ≤ …
  clear q
  have n1 : n ≤ 268435456 := min_le_left ..
  have r := root_sq n1 a
  --> r : root s < ↑(n * 131072)
  refine ⟨r.trans_le (by grw [n1]; norm_num), y / 268435456, div_pos (Nat.cast_pos.2 y0) Nat.ofNat_pos, ?_, ?_⟩
  --> ⊢ ↑(17179869184 - (72057594037927936 / y + 1)) / 268435456 + (↑y / 268435456)⁻¹ ≤ 64
  · have := div_up 72057594037927936 y
    --> this : ↑72057594037927936 / ↑y ≤ ↑(72057594037927936 / y) + 1
    rewrite [tsub_pos p]; clear_value y; push_cast at this ⊢; /-> this : 72057594037927936 / ↑y ≤ ↑(72057594037927936 / y) + 1  ⊢ (17179869184 - (↑(72057594037927936 / y) + 1)) / 268435456 + (↑y / 268435456)⁻¹ ≤ 64 -/ linear_combination this / 268435456
  --> ⊢ 72057594037927936 * (↑y / 268435456) ≤ KE e * ↑c - root s * ↑(ZE e) / MG (nx e)
  have m0 := (fHead _ l).2.1
  --> m0 : 0 < MG (nx e)
  rewrite [tsub_pos y0]; clear p y0 y; clear_value n
  --> ⊢ 72057594037927936 * ((↑(KI e * (c / 268435456) / 268435456) - ↑(n * (ZE e / 268435456 + 1) / MI (nx e) + 1)) / 268435456) ≤ …
  grw [r, Nat.cast_div_le, Nat.cast_mul, Nat.cast_div_le, Nat.cast_add, Nat.cast_one, ← div_up, Nat.cast_mul, Nat.cast_add, Nat.cast_one, ← div_up,
    show (KI e : ℝ) ≤ _ from flo_le _ (by push_cast; positivity), show (MI (nx e) : ℝ) ≤ _ from flo_le _ (by push_cast; /-> ⊢ 0 ≤ MG (nx e) / 131072 -/ positivity)]
  --> ⊢ 72057594037927936 * ((KE e * 268435456 * (↑c / ↑268435456) / ↑268435456 - ↑n * (↑(ZE e) / ↑268435456) / (MG (nx e) / 131072)) / 268435456) ≤ KE e * ↑c - ↑(n * 131072) * ↑(ZE e) / MG (nx e)
  apply le_of_eq; push_cast; /-> ⊢ 72057594037927936 * ((KE e * 268435456 * (↑c / 268435456) / 268435456 - ↑n * (↑(ZE e) / 268435456) / (MG (nx e) / 131072)) / 268435456) = KE e * ↑c - ↑n * 131072 * ↑(ZE e) / MG (nx e) -/ field

theorem score_lim (hj : j < nH) (hb : b < nK) (c0 : 0 < c) (p : 0 < e) (q : e = score (j * nK + b) c (ssq f b c (nQ + j))) :
    model.Lim (Gm b fun i => sg (f i)) (sure (j * nK + b) + e / 268435456) := by
  have l := (fHead j hj).2.2.2.2 b hb
  --> l : nx (j * nK + b) < nH
  obtain ⟨r, y, y0, u, v⟩ := score_spec l ((fBell j hj).1 b hb).1 (p.trans_eq q)
  --> r : root (ssq f b c (nQ + j)) < 4611686018427387904;  y : ℝ;  y0 : 0 < y
  --> u : ↑(score (j * nK + b) c (ssq f b c (nQ + j))) / 268435456 + y⁻¹ ≤ 64
  --> v : 72057594037927936 * y ≤ KE (j * nK + b) * ↑c - root (ssq f b c (nQ + j)) * ↑(ZE (j * nK + b)) / MG (nx (j * nK + b))
  rewrite [← q] at u
  --> u : ↑e / 268435456 + y⁻¹ ≤ 64
  have z0 := ZE_pos (j * nK + b)
  --> z0 : 0 < ZE (j * nK + b)
  refine (near_lim (f := f) hj hb c0 (div_pos ((mul_pos Nat.ofNat_pos y0).trans_le v) (Nat.cast_pos.2 c0))
    (by rewrite [distN, if_pos r]; field)).2.le .rfl ?_
  --> ⊢ sure (j * nK + b) + ↑e / 268435456 ≤ xB (nx (j * nK + b)) + log ((KE (j * nK + b) * ↑c - root (ssq f b c (nQ + j)) * ↑(ZE (j * nK + b)) / MG (nx (j * nK + b))) / ↑c * ↑c / ↑(ZE (j * nK + b))) + 0
  grw [div_mul_cancel₀ _ (by positivity), ← v, mul_div_right_comm, log_mul (by positivity) y0.ne', ← one_sub_inv_le_log_of_pos y0, sure]
  --> ⊢ xB (nx (j * nK + b)) + log (72057594037927936 / ↑(ZE (j * nK + b))) - 63 + ↑e / 268435456 ≤ xB (nx (j * nK + b)) + (log (72057594037927936 / ↑(ZE (j * nK + b))) + (1 - y⁻¹)) + 0
  linarith only [u]

end

end

section -- C.Ev


/-! A calculus of upper expectations, which needs no measurability. -/
noncomputable section
open MeasureTheory ProbabilityTheory Chance Real

/-- `f` is nonnegative and its upper expectation is at most `m`. -/
structure Ub (f : Draw → ℝ) (m : ℝ) : Prop where
  nn : ∀ d, 0 ≤ f d
  m0 : 0 ≤ m
  ex : ∃ F : Draw → ENNReal, Measurable F ∧ (∀ d, .ofReal (f d) ≤ F d) ∧ ∫⁻ d, F d ∂law ≤ .ofReal m

namespace Ub
variable {f g : Draw → ℝ} {m n : ℝ}

theorem const (h : 0 ≤ m) : Ub (fun _ => m) m :=
  ⟨fun _ => h, h, fun _ => .ofReal m, by fun_prop, by simp, by simp⟩

theorem mono (h : Ub f m) (hg : ∀ d, 0 ≤ g d ∧ g d ≤ f d) (hn : m ≤ n) : Ub g n := by
  obtain ⟨-, m0, F, a, b, c⟩ := h
  --> m0 : 0 ≤ m;  F : Draw → ENNReal;  a : Measurable F;  b : ∀ (d : Draw), ENNReal.ofReal (f d) ≤ F d
  --> c : ∫⁻ (d : Draw), F d ∂law ≤ ENNReal.ofReal m
  exact ⟨fun d => (hg d).1, m0.trans hn, F, a, fun d => (ENNReal.ofReal_le_ofReal (hg d).2).trans (b d),
    c.trans (ENNReal.ofReal_le_ofReal hn)⟩

theorem congr (h : Ub f m) (hg : ∀ d, g d = f d) (hn : m ≤ n) : Ub g n :=
  h.mono (fun d => by simp [hg, h.nn]) hn

theorem add (h : Ub f m) (k : Ub g n) : Ub (fun d => f d + g d) (m + n) := by
  obtain ⟨f0, m0, F, a, b, c⟩ := h
  --> f0 : ∀ (d : Draw), 0 ≤ f d;  m0 : 0 ≤ m;  F : Draw → ENNReal;  a : Measurable F
  --> b : ∀ (d : Draw), ENNReal.ofReal (f d) ≤ F d;  c : ∫⁻ (d : Draw), F d ∂law ≤ ENNReal.ofReal m
  obtain ⟨g0, n0, G, a', b', c'⟩ := k
  --> g0 : ∀ (d : Draw), 0 ≤ g d;  n0 : 0 ≤ n;  G : Draw → ENNReal;  a' : Measurable G
  --> b' : ∀ (d : Draw), ENNReal.ofReal (g d) ≤ G d;  c' : ∫⁻ (d : Draw), G d ∂law ≤ ENNReal.ofReal n
  refine ⟨fun d => add_nonneg (f0 d) (g0 d), by positivity, fun d => F d + G d, a.add a',
    fun d => ENNReal.ofReal_add_le.trans (add_le_add (b d) (b' d)), ?_⟩
  --> ⊢ ∫⁻ (d : Draw), (fun d => F d + G d) d ∂law ≤ ENNReal.ofReal (m + n)
  rw [lintegral_add_left a, ENNReal.ofReal_add m0 n0]; /-> ⊢ ∫⁻ (a : Draw), F a ∂law + ∫⁻ (a : Draw), G a ∂law ≤ ENNReal.ofReal m + ENNReal.ofReal n -/ gcongr

theorem smul (h : Ub f m) (n0 : 0 ≤ n) : Ub (fun d => f d * n) (m * n) := by
  obtain ⟨f0, m0, F, a, b, c⟩ := h
  --> f0 : ∀ (d : Draw), 0 ≤ f d;  m0 : 0 ≤ m;  F : Draw → ENNReal;  a : Measurable F
  --> b : ∀ (d : Draw), ENNReal.ofReal (f d) ≤ F d;  c : ∫⁻ (d : Draw), F d ∂law ≤ ENNReal.ofReal m
  refine ⟨fun d => mul_nonneg (f0 d) n0, by positivity, fun d => F d * .ofReal n, by fun_prop, fun d => ?_, ?_⟩
  --> d : Draw  ⊢ ENNReal.ofReal (f d * n) ≤ (fun d => F d * ENNReal.ofReal n) d
  · rw [ENNReal.ofReal_mul' n0]; /-> ⊢ ENNReal.ofReal (f d) * ENNReal.ofReal n ≤ (fun d => F d * ENNReal.ofReal n) d -/ exact mul_le_mul' (b d) le_rfl
  --> ⊢ ∫⁻ (d : Draw), (fun d => F d * ENNReal.ofReal n) d ∂law ≤ ENNReal.ofReal (m * n)
  · rw [lintegral_mul_const _ a, ENNReal.ofReal_mul' n0]; /-> ⊢ (∫⁻ (a : Draw), F a ∂law) * ENNReal.ofReal n ≤ ENNReal.ofReal m * ENNReal.ofReal n -/ gcongr

theorem prod {f : ℕ → Draw → ℝ} {m : ℕ → ℝ} (S : Finset ℕ) (h : ∀ i ∈ S, Ub (f i) (m i)) :
    Ub (fun d => ∏ i ∈ S, f i (part d i)) (∏ i ∈ S, m i) := by
  have (i : ℕ) : ∃ F : Draw → ENNReal, Measurable F ∧
      (i ∈ S → (∀ d, .ofReal (f i d) ≤ F d) ∧ ∫⁻ d, F d ∂law ≤ .ofReal (m i)) := by
    by_cases hi : i ∈ S
    --> hi : i ∈ S
    · simpa [hi] using (h i hi).ex
    --> hi : i ∉ S
    · exact ⟨0, measurable_const, by simp [hi]⟩
  choose F a b using this
  --> F : ℕ → Draw → ENNReal;  a : ∀ (i : ℕ), Measurable (F i)
  --> b : ∀ i ∈ S, (∀ (d : Draw), ENNReal.ofReal (f i d) ≤ F i d) ∧ ∫⁻ (d : Draw), F i d ∂law ≤ ENNReal.ofReal (m i)
  refine ⟨fun d => Finset.prod_nonneg fun i hi => (h i hi).nn _, Finset.prod_nonneg fun i hi => (h i hi).m0,
    fun d => ∏ i ∈ S, F i (part d i), by fun_prop, fun d => ?_, ?_⟩
  --> d : Draw  ⊢ ENNReal.ofReal (∏ i ∈ S, f i (part d i)) ≤ (fun d => ∏ i ∈ S, F i (part d i)) d
  · rw [ENNReal.ofReal_prod_of_nonneg fun i hi => (h i hi).nn _]
    --> ⊢ ∏ i ∈ S, ENNReal.ofReal (f i (part d i)) ≤ (fun d => ∏ i ∈ S, F i (part d i)) d
    exact Finset.prod_le_prod' fun i hi => (b i hi).1 _
  --> ⊢ ∫⁻ (d : Draw), (fun d => ∏ i ∈ S, F i (part d i)) d ∂law ≤ ENNReal.ofReal (∏ i ∈ S, m i)
  · rw [ENNReal.ofReal_prod_of_nonneg fun i hi => (h i hi).m0,
      lintegral_prod_eq_prod_lintegral_of_indepFun S (fun i d => F i (part d i)) (indep_part.comp F a) (by fun_prop)]
    --> ⊢ ∏ i ∈ S, ∫⁻ (ω : Draw), F i (part ω i) ∂law ≤ ∏ i ∈ S, ENNReal.ofReal (m i)
    exact Finset.prod_le_prod' fun i hi => ((law_part i).lintegral_comp (a i)).trans_le (b i hi).2

theorem pair (h : Ub f m) (k : Ub g n) (i j : ℕ) (ne : i ≠ j) :
    Ub (fun d => f (part d i) * g (part d j)) (m * n) := by
  have := prod (f := fun l => if l = i then f else g) (m := fun l => if l = i then m else n) {i, j}
    (fun l _ => by split_ifs <;> assumption)
  --> this : Ub (fun d => ∏ i_1 ∈ {i, j}, (if i_1 = i then f else g) (part d i_1)) (∏ i_1 ∈ {i, j}, if i_1 = i then m else n)
  simpa [Finset.prod_pair ne, ne.symm] using this

theorem unif (A : Set ℝ) [DecidablePred (· ∈ A)] (hA : MeasurableSet A) {a b : ℝ} (ab : a ≤ b)
    (h : A ∩ Set.Icc 0 1 ⊆ Set.Icc a b) : Ub (fun d => if uniform d 0 ∈ A then 1 else 0) (b - a) := by
  have hm := measurable_uniform 0 hA
  --> hm : MeasurableSet ((fun x => uniform x 0) ⁻¹' A)
  refine ⟨fun d => by positivity, by linarith, _, measurable_one.indicator hm, fun d => ?_, ?_⟩
  --> d : Draw
  --> ⊢ ENNReal.ofReal (if uniform d 0 ∈ A then 1 else 0) ≤ ((fun x => uniform x 0) ⁻¹' A).indicator 1 d
  · split_ifs with c <;> simp [c]
  --> ⊢ ∫⁻ (d : Draw), ((fun x => uniform x 0) ⁻¹' A).indicator 1 d ∂law ≤ ENNReal.ofReal (b - a)
  · rw [lintegral_indicator_one hm, (law_uniform 0).measure_preimage hA.nullMeasurableSet,
      Measure.restrict_apply hA, ← Real.volume_Icc]
    --> ⊢ ℙ (A ∩ Set.Icc 0 1) ≤ ℙ (Set.Icc a b)
    exact measure_mono h

theorem coin (h : Ub f m) {p : ℝ} (p0 : 0 ≤ p) (p1 : p ≤ 1) :
    Ub (fun d => if uniform (part d 1) 0 < p then f (part d 0) else 1) (1 - p + p * m) := by
  refine (((unif (Set.Iio p) measurableSet_Iio p0 (by grind)).pair h 1 0 (by simp)).add
    ((unif (Set.Ici p) measurableSet_Ici p1 (by grind)).pair (const zero_le_one) 1 0 (by simp))).congr
    (fun d => by grind) (by linarith)

theorem rpow {x p : ℝ} (h : Ub f (exp x)) (p0 : 0 ≤ p) (p1 : p ≤ 1) : Ub (fun d => f d ^ p) (exp (x * p)) := by
  refine ((((h.smul (exp_pos (-x)).le).smul p0).add (const (sub_nonneg.2 p1))).smul (exp_pos (x * p)).le).mono
    (fun d => ⟨rpow_nonneg (h.nn d) _, ?_⟩) (by simp [← exp_add])
  --> d : Draw  ⊢ f d ^ p ≤ (f d * rexp (-x) * p + (1 - p)) * rexp (x * p)
  have f0 := h.nn d
  --> f0 : 0 ≤ f d
  have := geom_mean_le_arith_mean2_weighted p0 (sub_nonneg.2 p1) (by positivity : 0 ≤ f d * exp (-x)) zero_le_one (by simp)
  --> this : (f d * rexp (-x)) ^ p * 1 ^ (1 - p) ≤ p * (f d * rexp (-x)) + (1 - p) * 1
  rw [mul_rpow f0 (exp_pos _).le, ← exp_mul, one_rpow, neg_mul, exp_neg] at this
  --> this : f d ^ p * (rexp (x * p))⁻¹ * 1 ≤ p * (f d * rexp (-x)) + (1 - p) * 1
  rw [← div_le_iff₀ (exp_pos _)]; /-> ⊢ f d ^ p / rexp (x * p) ≤ f d * rexp (-x) * p + (1 - p) -/ linear_combination this

theorem markov {x K : ℝ} (h : Ub f (exp x)) {S : Set Draw} (hS : exp (-K) < law.real S) :
    ∃ d ∈ S, f d < exp (x + K) := by
  contrapose! hS
  --> hS : ∀ d ∈ S, rexp (x + K) ≤ f d  ⊢ law.real S ≤ rexp (-K)
  obtain ⟨F, a, b, c⟩ := h.ex
  --> F : Draw → ENNReal;  a : Measurable F;  b : ∀ (d : Draw), ENNReal.ofReal (f d) ≤ F d
  --> c : ∫⁻ (d : Draw), F d ∂law ≤ ENNReal.ofReal (rexp x)
  refine ENNReal.toReal_le_of_le_ofReal (exp_pos _).le ((measure_mono fun d hd => ?_).trans
    ((meas_ge_le_lintegral_div (ε := .ofReal (exp (x + K))) a.aemeasurable (by simp [exp_pos]) (by simp)).trans ?_))
  --> d : Draw;  hd : d ∈ S  ⊢ d ∈ {x_1 | ENNReal.ofReal (rexp (x + K)) ≤ F x_1}
  · exact (ENNReal.ofReal_le_ofReal (hS d hd)).trans (b d)
  --> ⊢ (∫⁻ (a : Draw), F a ∂law) / ENNReal.ofReal (rexp (x + K)) ≤ ENNReal.ofReal (rexp (-K))
  · grw [c, ← ENNReal.ofReal_div_of_pos (exp_pos _), ← exp_sub]; /-> ⊢ ENNReal.ofReal (rexp (x - (x + K))) ≤ ENNReal.ofReal (rexp (-K)) -/ simp

end Ub

/-- A concave function that undoes the amplification of a kept branch. -/
def softR (z : ℝ) : ℝ := 1 + (log (max z (exp (-(1 / 3)))) + z / max z (exp (-(1 / 3))) - 1) / (7 / 5)

theorem softR_le {z y : ℝ} (z0 : 0 ≤ z) (hy : y ≤ 1 / 3) :
    0 ≤ softR z ∧ softR z ≤ z * (exp y * (5 / 7)) + (2 - 5 * y) / 7 := by
  unfold softR
  --> ⊢ 0 ≤ 1 + (log (max z (rexp (-(1 / 3)))) + z / max z (rexp (-(1 / 3))) - 1) / (7 / 5) ∧ 1 + (log (max z (rexp (-(1 / 3)))) + z / max z (rexp (-(1 / 3))) - 1) / (7 / 5) ≤ …
  rcases le_total z (exp (-(1 / 3))) with h | h
  --> h : z ≤ rexp (-(1 / 3))
  · rw [max_eq_right h, log_exp]
    --> ⊢ 0 ≤ 1 + (-(1 / 3) + z / rexp (-(1 / 3)) - 1) / (7 / 5) ∧ 1 + (-(1 / 3) + z / rexp (-(1 / 3)) - 1) / (7 / 5) ≤ …
    have a : z / exp (-(1 / 3)) ≤ 1 := by rwa [div_le_one (exp_pos _)]
    have b : 0 ≤ z / exp (-(1 / 3)) := by positivity
    have c : z * exp y = z / exp (-(1 / 3)) * exp (y + -(1 / 3)) := by rw [exp_add]; /-> ⊢ z * rexp y = z / rexp (-(1 / 3)) * (rexp y * rexp (-(1 / 3))) -/ field_simp
    exact ⟨by linarith, by nlinarith [mul_le_mul_of_nonneg_left (add_one_le_exp (y + -(1 / 3))) b]⟩
  --> h : rexp (-(1 / 3)) ≤ z
  · have p : 0 < z := (exp_pos _).trans_le h
    have := log_le_sub_one_of_pos (mul_pos p (exp_pos y))
    --> this : log (z * rexp y) ≤ z * rexp y - 1
    rw [log_mul p.ne' (exp_pos _).ne', log_exp] at this
    --> this : log z + y ≤ z * rexp y - 1
    rw [max_eq_left h, div_self p.ne']
    --> ⊢ 0 ≤ 1 + (log z + 1 - 1) / (7 / 5) ∧ 1 + (log z + 1 - 1) / (7 / 5) ≤ z * (rexp y * (5 / 7)) + (2 - 5 * y) / 7
    constructor <;> linarith [(le_log_iff_exp_le p).2 h]

theorem Ub.roulette {f : Draw → ℝ} {x r : ℝ} (h : Ub f (exp (-(1 / 3 / r * x)))) (r0 : 0 < r) (r1 : r ≤ 1 / 5)
    (hx : x ≤ r) : Ub (fun d => if uniform (part d 1) 0 < 21 / 5 * r then softR (f (part d 0)) else 1) (exp (-x)) := by
  have hy : 1 / 3 / r * x ≤ 1 / 3 := by field_simp; /-> ⊢ x ≤ r -/ exact hx
  refine ((((h.smul (by positivity)).add (.const (by linarith))).mono (fun d => softR_le (h.nn d) hy) le_rfl).coin
    (p := 21 / 5 * r) (by positivity) (by linarith)).congr (fun d => rfl) (le_trans (le_of_eq ?_) (add_one_le_exp _))
  --> ⊢ 1 - 21 / 5 * r + 21 / 5 * r * (rexp (-(1 / 3 / r * x)) * (rexp (1 / 3 / r * x) * (5 / 7)) + (2 - 5 * (1 / 3 / r * x)) / 7) = -x + 1
  rw [exp_neg]; field_simp; /-> ⊢ (5 - 21 * r) * 3 * 7 + 21 * (5 * r * 3 + (r * 3 * 2 - 5 * x)) = 5 * 3 * 7 * (-x + 1) -/ ring

theorem exp_tiny : exp (-20.7235) < (1 : ℝ) / 10 ^ 9 := by
  have h := (sum_le_exp_of_nonneg (x := 2.3026) (by norm_num) 14)
  --> h : ∑ i ∈ Finset.range 14, 2.3026 ^ i / ↑i.factorial ≤ rexp 2.3026
  norm_num [Finset.sum_range_succ, Nat.factorial] at h
  --> h : 76014558533438722875342246799949742260692460352180992266753 / 7601343750000000000000000000000000000000000000000000000000 ≤ rexp (11513 / 5000)
  rw [exp_neg, one_div]; gcongr
  --> ⊢ 10 ^ 9 < rexp 20.7235
  calc (10 : ℝ) ^ 9 ≤ exp (11513 / 5000) ^ 9 := by gcongr; /-> ⊢ 10 ≤ rexp (11513 / 5000) -/ linarith
    _ < _ := by rw [← exp_nat_mul]; /-> ⊢ rexp (↑9 * (11513 / 5000)) < rexp 20.7235 -/ norm_num

end

end

section -- L.Walk



/-! The gambler's walk. -/
noncomputable section
open Real Finset Numerics Chance
attribute [local irreducible] zoom mq Numerics.pair xstep less sqr RS RV nD nK nA nS KE MG ZE

theorem Ub.pick {n : ℕ} {c m : Vec} {W T : ℝ} (f : ℕ → Draw → ℝ) (w0 : 0 < W) (t0 : 0 ≤ T) (c0 : c 0 = 0) (c1 : c n ≤ W)
    (h : ∀ b < n, c b ≤ c (b + 1) ∧ Ub (f b) (m b)) :
    Ub (fun d => let x := uniform (part d 1) 0 * W
      (if c n ≤ x then T else 0) + ∑ b ∈ range n, if c b ≤ x ∧ x < c (b + 1) then f b (part d 0) else 0)
      (T + ∑ b ∈ range n, (c (b + 1) - c b) / W * (m b - T)) := by
  have : Ub (fun d => ∑ b ∈ range n, (if uniform (part d 1) 0 ∈ Set.Ico (c b / W) (c (b + 1) / W) then 1 else 0) *
      f b (part d 0)) (∑ b ∈ range n, (c (b + 1) / W - c b / W) * m b) := by
    clear c1
    induction n with
    --> h : ∀ b < 0, c b ≤ c (b + 1) ∧ Ub (f b) (m b)
    --> ⊢ Ub (fun d => ∑ b ∈ range 0, …) (∑ b ∈ range 0, (c (b + 1) / W - c b / W) * m b)
    | zero => exact .const le_rfl
    | succ n ih =>
      --> ih : (∀ b < n, c b ≤ c (b + 1) ∧ Ub (f b) (m b)) → Ub (fun d => ∑ b ∈ range n, (if uniform (part d 1) 0 ∈ Set.Ico (c b / W) (c (b + 1) / W) then 1 else 0) * f b (part d 0)) (∑ b ∈ range n, (c (b + 1) / W - c b / W) * m b)
      --> h : ∀ b < n + 1, c b ≤ c (b + 1) ∧ Ub (f b) (m b)
      --> ⊢ Ub (fun d => ∑ b ∈ range (n + 1), …) (∑ b ∈ range (n + 1), (c (b + 1) / W - c b / W) * m b)
      simp only [sum_range_succ]
      --> ⊢ Ub (fun d => ∑ b ∈ range n, … + (if uniform (part d 1) 0 ∈ Set.Ico (c n / W) (c (n + 1) / W) then 1 else 0) * f n (part d 0)) (∑ b ∈ range n, (c (b + 1) / W - c b / W) * m b + (c (n + 1) / W - c n / W) * m n)
      obtain ⟨p, q⟩ := h n (by simp)
      --> p : c n ≤ c (n + 1);  q : Ub (f n) (m n)
      exact (ih fun b l => h b (by omega)).add
        ((unif _ measurableSet_Ico (by gcongr) fun _ m => ⟨m.1.1, m.1.2.le⟩).pair q 1 0 (by simp))
  refine (((unif (.Ici (c n / W)) measurableSet_Ici ((div_le_one w0).2 c1) fun _ m => ⟨m.1, m.2.2⟩).pair (.const t0) 1 0
    (by simp)).add this).congr (by simp [div_le_iff₀ w0, lt_div_iff₀ w0]) ?_
  --> ⊢ (1 - c n / W) * T + ∑ b ∈ range n, (c (b + 1) / W - c b / W) * m b ≤ T + …
  simp only [mul_sub, sum_sub_distrib (f := fun _ => _ * _), ← sum_mul, ← sub_div, ← sum_div, sum_range_sub, c0]
  --> ⊢ (1 - c n / W) * T + ∑ x ∈ range n, (c (x + 1) - c x) / W * m x ≤ T + (∑ x ∈ range n, (c (x + 1) - c x) / W * m x - (c n - 0) / W * T)
  apply le_of_eq; /-> ⊢ (1 - c n / W) * T + ∑ x ∈ range n, (c (x + 1) - c x) / W * m x = T + (∑ x ∈ range n, (c (x + 1) - c x) / W * m x - (c n - 0) / W * T) -/ ring

theorem pl_pos (b) : 0 < pl b := by unfold pl; /-> ⊢ 0 < (24 / 25) ^ b / 25 -/ positivity

def VV (E : ℕ → ℕ) (s k : ℕ) : ℕ := xstep (ZE (E s)) k (dotN (walk.TR E s) (rC + E s % nK * nD + k) 0)

theorem TR_zero (E) : walk.TR E 0 = fun k => RV ((nQ + E 0 / nK) * nD + k) := by funext k; rewrite [walk.TR]; /-> k : ℕ  ⊢ (long) -/ exact if_pos rfl

theorem TR_succ (E s) : walk.TR E (s + 1) = fun k => if k < dm (E (s + 1) % nK) then VV E s k else 18014398509481984 := by
  funext k; rewrite [walk.TR]; simp only [Nat.add_sub_cancel, Nat.add_one_ne_zero, if_false, VV, dotN, ↓dead]

theorem V_eq {t E g} (h : g = dotN fun k => walk.TR E t k) : walk.V t E g = VV E t := by
  funext k; /-> k : ℕ  ⊢ walk.V t E g k = VV E t k -/ rw [walk.V, if_pos k.eq_zero_or_pos, VV, h]

theorem TR_one (E) : VV E 0 = kid (E 0) := by
  funext k; /-> k : ℕ  ⊢ VV E 0 k = kid (E 0) k -/ simp only [VV, TR_zero, dotN_eq, kid, show dotR = dotN RV from rfl, Nat.zero_add (_ * _), ← add_assoc]

theorem TR_congr {E F : ℕ → ℕ} {t} (h : ∀ s ≤ t, E s = F s) : VV E t = VV F t := by
  induction t with
  --> h : ∀ s ≤ 0, E s = F s  ⊢ VV E 0 = VV F 0
  | zero => rw [TR_one, TR_one, h 0 le_rfl]
  --> ih : (∀ s ≤ t, E s = F s) → VV E t = VV F t;  h : ∀ s ≤ t + 1, E s = F s
  --> ⊢ VV E (t + 1) = VV F (t + 1)
  | succ t ih => funext k; /-> k : ℕ  ⊢ VV E (t + 1) k = VV F (t + 1) k -/ rw [VV, VV, TR_succ, TR_succ F, h _ le_rfl, ih fun s l => h s (by omega)]

theorem XS_le (j) (Y : ℕ → ℕ) : XS j + (∑ b ∈ range nK, mq (PI b) (Y b * 1048576) : ℕ) / 281474976710656 ≤
    ∑ b ∈ range nK, pl b * (sure (j * nK + b) + Y b / 268435456) := by
  rewrite [XS, Nat.cast_sum, sum_div, ← sum_add_distrib]
  --> ⊢ ∑ x ∈ range nK, (pl x * sure (j * nK + x) + ↑(mq (PI x) (Y x * 1048576)) / 281474976710656) ≤ …
  refine sum_le_sum fun b _ => ?_
  --> b : ℕ;  x✝ : b ∈ range nK
  --> ⊢ pl b * sure (j * nK + b) + ↑(mq (PI b) (Y b * 1048576)) / 281474976710656 ≤ …
  grw [(mq_spec _ _).1, show (PI b : ℝ) ≤ _ from flo_le _ (by simp [(pl_pos b).le])]
  --> ⊢ pl b * sure (j * nK + b) + pl b * 72057594037927936 * ↑(Y b * 1048576) / 2 ^ 56 / 281474976710656 ≤ …
  push_cast; /-> ⊢ pl b * sure (j * nK + b) + pl b * 72057594037927936 * (↑(Y b) * 1048576) / 2 ^ 56 / 281474976710656 ≤ … -/ linarith

def Bd (l : ℕ) (u : ℝ) : ℝ := if l = 1 then 1 + u else exp u

theorem Ub.soften {f : Draw → ℝ} {u : ℝ} (h : Ub f (exp u)) (p : 0 ≤ u) (l) : Ub (fun d => soft l (f d)) (Bd l u) := by
  unfold soft Bd; split_ifs; swap; /-> h✝ : ¬l = 1  ⊢ Ub (fun d => f d) (rexp u) -/ exact h
  --> h✝ : l = 1  ⊢ Ub (fun d => log (max (f d) 1) + min (f d) 1) (1 + u)
  refine ((h.smul (exp_nonneg (-u))).add (.const p)).mono (fun d => ?_) (by simp [← exp_add])
  --> d : Draw
  --> ⊢ 0 ≤ log (max (f d) 1) + min (f d) 1 ∧ log (max (f d) 1) + min (f d) 1 ≤ f d * rexp (-u) + u
  have n := h.nn d
  --> n : 0 ≤ f d
  rcases le_total (f d) 1 with c | c
  --> c : f d ≤ 1
  · simp [c, n]; /-> ⊢ f d ≤ f d * rexp (-u) + u -/ nlinarith [add_one_le_exp (-u)]
  --> c : 1 ≤ f d
  · have := add_one_le_exp (log (f d) + -u)
    --> this : log (f d) + -u + 1 ≤ rexp (log (f d) + -u)
    rw [exp_add, exp_log (by linarith)] at this
    --> this : log (f d) + -u + 1 ≤ f d * rexp (-u)
    simp [c]; /-> ⊢ 0 ≤ log (f d) + 1 ∧ log (f d) + 1 ≤ f d * rexp (-u) + u -/ constructor <;> linarith [log_nonneg c]

variable [H : Fact Facts] {u : Vec} {lo : ℝ}

def Fair (u : Vec) (lo : ℝ) (f : ℕ → ℝ → Draw → ℝ) : Prop := ∀ l w, 0 < w → ∃ x, model.Lim u (lo + x) ∧ Ub (f l w) (Bd l (w * x))

theorem Fair.one (L : model.Lim u lo) : Fair u lo fun _ _ _ => 1 :=
  fun l w _ => ⟨0, by simpa, by simpa [Bd] using Ub.const zero_le_one⟩

theorem Fair.fork {f} {w m : ℝ} (h : Fair u lo f) (w0 : 0 ≤ w) (m0 : 0 < m) : ∃ x, model.Lim u (lo + x) ∧
    Ub (fun d => if cst 0 ≤ w * m then f 0 w d else (if uniform (part d 1) 0 < w * m / cst 0 then
      f 1 (cst 0 / ((1 - cst 0) * m)) (part d 0) * (1 - cst 0) else 1) * exp (w * m)) (exp (w * x)) := by
  obtain ⟨c0, c1, -⟩ := fCst
  --> c0 : 0 < cst 0;  c1 : cst 0 < 1
  rw [← sub_pos] at c1
  --> c1 : 0 < 1 - cst 0
  by_cases c : cst 0 ≤ w * m
  --> c : cst 0 ≤ w * m
  · simpa [c, Bd] using h 0 w (by nlinarith)
  --> c : ¬cst 0 ≤ w * m
  obtain ⟨x, L, U⟩ := h 1 (cst 0 / ((1 - cst 0) * m)) (by positivity)
  --> x : ℝ;  L : model.Lim u (lo + x)
  --> U : Ub (f 1 (cst 0 / ((1 - cst 0) * m))) (Bd 1 (cst 0 / ((1 - cst 0) * m) * x))
  refine ⟨x, L, (((U.smul c1.le).coin (by positivity) (div_le_one_of_le₀ (le_of_not_ge c) c0.le)).smul
    (exp_nonneg (w * m))).congr (fun d => if_neg c) ?_⟩
  --> ⊢ (1 - w * m / cst 0 + w * m / cst 0 * (Bd 1 (cst 0 / ((1 - cst 0) * m) * x) * (1 - cst 0))) * rexp (w * m) ≤ rexp (w * x)
  grw [← le_div_iff₀ (exp_pos _), ← exp_sub, ← add_one_le_exp, Bd, if_pos rfl]; apply le_of_eq; /-> ⊢ 1 - w * m / cst 0 + w * m / cst 0 * ((1 + cst 0 / ((1 - cst 0) * m) * x) * (1 - cst 0)) = w * x - w * m + 1 -/ field

theorem walk_spec (fuel e p0 p1 p2 p3 p4 t : ℕ) (L : model.Lim u lo)
    (h : let E := path e p0 p1 p2 p3 p4; nx (E t) < nH ∧
      (Rng nD (VV E t) → Dom (72057594037927936 / ZE (E t)) (fun k => sg (VV E t k)) u)) :
    Fair u lo (walk fuel e p0 p1 p2 p3 p4 t lo) := by
  induction fuel using Nat.strong_induction_on generalizing p0 p1 p2 p3 p4 t lo u with | _ fuel ih
  --> ih : ∀ m < fuel, ∀ {u : Vec} {lo : ℝ} (p0 p1 p2 p3 p4 t : ℕ), model.Lim u lo → (let E := path e p0 p1 p2 p3 p4; nx (E t) < nH ∧ (Rng nD (VV E t) → Dom (72057594037927936 / ↑(ZE (E t))) (fun k => sg (VV E t k)) u)) → Fair u lo (walk m e p0 p1 p2 p3 p4 t lo)
  intro md om om0
  --> md : ℕ;  om : ℝ;  om0 : 0 < om
  --> ⊢ ∃ x, model.Lim u (lo + x) ∧ Ub (walk fuel e p0 p1 p2 p3 p4 t lo md om) (Bd md (om * x))
  rw [funext (walk.eq_def fuel e p0 p1 p2 p3 p4 t lo md om)]
  extract_lets E PV _ _ _ _ _ _ dotP j _ _ _ _ _ _ dotV g1 g2 g3 g4 dist sc DK shape LW MS HP gain o tot down fork
  --> E PV get569✝ get570✝ get571✝ get572✝ get573✝ get574✝ : ℕ → ℕ;  dotP : ℕ → ℕ → ℕ;  j : ℕ
  --> get575✝ get576✝ get577✝ get578✝ get579✝ get580✝ : ℕ → ℕ;  dotV : ℕ → ℕ → ℕ;  g1 g2 g3 g4 : ℕ → ℕ
  --> dist : ℕ → ℕ → ℕ → ℕ;  sc : ℕ;  DK shape : ℕ → ℕ;  LW : ℕ → ℝ;  MS : ℕ → ℕ;  HP : ℕ → ℝ
  --> gain o tot : ℝ;  down : ℕ → ℕ → ℝ → Draw → ℝ;  fork : ℕ → ℝ → ℝ → Draw → ℝ  ⊢ (long)
  obtain ⟨hj : j < nH, hu⟩ := h
  --> hj : j < nH
  --> hu : Rng nD (VV (path e p0 p1 p2 p3 p4) t) → Dom (72057594037927936 / ↑(ZE (path e p0 p1 p2 p3 p4 t))) (fun k => sg (VV (path e p0 p1 p2 p3 p4) t k)) u
  --> ⊢ (long)
  let V := walk.V t E dotP
  let Y := walk.Y j dotV dist
  have eV : V = VV E t := V_eq rfl
  replace hu : Rng nD V → Dom (72057594037927936 / ZE (E t)) (fun k => sg (V k)) u := by rewrite [eV]; /-> ⊢ Rng nD (VV E t) → Dom (72057594037927936 / ↑(ZE (E t))) (fun k => sg (VV E t k)) u -/ exact hu
  by_cases c : ∑ k ∈ range nD, bad (V k) = 0 ∧ ∑ k ∈ range nD, bad (DK k) = 0 ∧
    ∑ k ∈ range nD, mag (V k) < 45 * (V 0 - 18014398509481984) ∧ ∑ s ∈ range nX, shape s = 0 ∧ ∑ b ∈ range nK, (if 0 < Y b then 0 else 1) = 0
  swap; /-> c : ¬(∑ k ∈ range nD, bad (V k) = 0 ∧ ∑ k ∈ range nD, bad (DK k) = 0 ∧ ∑ k ∈ range nD, mag (V k) < 45 * (V 0 - 18014398509481984) ∧ ∑ s ∈ range nX, shape s = 0 ∧ (∑ b ∈ range nK, if 0 < Y b then 0 else 1) = 0)  ⊢ (long) -/ exact (Fair.one L md om om0).imp fun _ k => ⟨k.1, k.2.congr (fun d => if_neg fun h => c h.2) le_rfl⟩
  --> c : ∑ k ∈ range nD, bad (V k) = 0 ∧ ∑ k ∈ range nD, bad (DK k) = 0 ∧ ∑ k ∈ range nD, mag (V k) < 45 * (V 0 - 18014398509481984) ∧ ∑ s ∈ range nX, shape s = 0 ∧ (∑ b ∈ range nK, if 0 < Y b then 0 else 1) = 0
  --> ⊢ (long)
  have g := c.1
  --> g : ∑ k ∈ range nD, bad (V k) = 0  ⊢ (long)
  have k := near_inK (f := V) (c := sc) hj g c.2.1 c.2.2.1 c.2.2.2.1
  --> k : InK fun i => sg (V i)  ⊢ (long)
  clear_value shape DK
  have y := c.2.2.2.2
  --> y : (∑ b ∈ range nK, if 0 < Y b then 0 else 1) = 0  ⊢ (long)
  have nx1 := (fHead j hj).2.2.2.2
  --> nx1 : ∀ b < nK, nx (j * nK + b) < nH  ⊢ (long)
  have B (b) (l : b < nK) : 0 < HP b ∧ model.Lim (Gm b fun i => sg (V i)) (LW b) :=
    ⟨div_pos (Nat.cast_pos.2 (by unfold MS share; exact Nat.add_one_pos _)) (mul_pos (pl_pos b) Nat.ofNat_pos),
      score_lim (f := V) (c := walk.C j dotV b) hj l (by rw [walk.C, if_pos b.eq_zero_or_pos]; /-> b : ℕ;  l : b < nK  ⊢ 0 < mq (ZE (j * nK + b)) (dotV (lrow (j * nK + b)) 0 - 4611686018427387904) * 512 + 1 -/ exact Nat.succ_pos _)
      (ite_zero.1 (all_zero.1 y b l)) (by
        --> b : ℕ;  l : b < nK
        --> ⊢ walk.Y j dotV dist b = score (j * nK + b) (walk.C j dotV b) (ssq V b (walk.C j dotV b) (nQ + j))
        rewrite [walk.Y, if_pos b.eq_zero_or_pos]; generalize walk.C j dotV b = c
        --> c : ℕ  ⊢ score (j * nK + b) c (dist b c (nQ + j)) = score (j * nK + b) c (ssq V b c (nQ + j))
        simp only [V, dist, ssq, if_neg l.ne, dotN, g1, g2, g3, g4, ↓dead])⟩
  have cs (n) : walk.cum MS n = ∑ b ∈ range n, MS b := by
    induction n with
    --> ⊢ walk.cum MS 0 = ∑ b ∈ range 0, MS b
    | zero => rw [walk.cum]; /-> ⊢ (if 0 = 0 then 0 else walk.cum MS (0 - 1) + MS (0 - 1)) = ∑ b ∈ range 0, MS b -/ simp
    --> i : walk.cum MS n = ∑ b ∈ range n, MS b  ⊢ walk.cum MS (n + 1) = ∑ b ∈ range (n + 1), MS b
    | succ n i => rw [walk.cum]; /-> ⊢ (if n + 1 = 0 then 0 else walk.cum MS (n + 1 - 1) + MS (n + 1 - 1)) = ∑ b ∈ range (n + 1), MS b -/ simp [i, sum_range_succ]
  have K (b : ℕ) (l : b < nK) : Fair (Gm b fun i => sg (V i)) (LW b) (down b) := by
    have q := (B b l).2
    --> q : model.Lim (Gm b fun i => sg (V i)) (LW b)
    simp only [down]; split_ifs with z c
    --> z : fuel = 0  ⊢ Fair (Gm b fun i => sg (V i)) (LW b) fun l1 w c => 1
    · exact .one q
    swap; /-> z : ¬fuel = 0;  c : ¬(∑ s ∈ range (t + 2), if path e (put p0 0 t b) (put p1 1 t b) (put p2 2 t b) (put p3 3 t b) (put p4 4 t b) s = if s ≤ t then E s else j * nK + b then 0 else 1) = 0  ⊢ Fair (Gm b fun i => sg (V i)) (LW b) fun l1 w c => 1 -/ exact .one q
    --> z : ¬fuel = 0
    --> c : (∑ s ∈ range (t + 2), if path e (put p0 0 t b) (put p1 1 t b) (put p2 2 t b) (put p3 3 t b) (put p4 4 t b) s = if s ≤ t then E s else j * nK + b then 0 else 1) = 0
    --> ⊢ Fair (Gm b fun i => sg (V i)) (LW b) fun l1 w c => walk (fuel - 1) e (put p0 0 t b) (put p1 1 t b) (put p2 2 t b) (put p3 3 t b) (put p4 4 t b) (t + 1) (LW b) l1 w c
    refine ih _ (by omega) _ _ _ _ _ _ q ?_
    --> ⊢ let E := path e (put p0 0 t b) (put p1 1 t b) (put p2 2 t b) (put p3 3 t b) (put p4 4 t b); nx (E (t + 1)) < nH ∧ (Rng nD (VV E (t + 1)) → Dom (72057594037927936 / ↑(ZE (E (t + 1)))) (fun k => sg (VV E (t + 1) k)) (Gm b fun i => sg (V i)))
    simp only [all_zero, ite_zero] at c
    --> c : ∀ i < t + 2, path e (put p0 0 t b) (put p1 1 t b) (put p2 2 t b) (put p3 3 t b) (put p4 4 t b) i = if i ≤ t then E i else j * nK + b
    have e1 := (c (t + 1) (by omega)).trans (if_neg (by omega))
    --> e1 : path e (put p0 0 t b) (put p1 1 t b) (put p2 2 t b) (put p3 3 t b) (put p4 4 t b) (t + 1) = j * nK + b
    have e2 := TR_congr (t := t) fun s l => (c s (by omega)).trans (if_pos l)
    --> e2 : VV (path e (put p0 0 t b) (put p1 1 t b) (put p2 2 t b) (put p3 3 t b) (put p4 4 t b)) t = VV E t
    have x := xstep_dom (f := fun k => if k < dm b then V k else 18014398509481984) (j * nK + b) 0
      (all_zero.2 fun i l => by simp only [zero_add]; split_ifs; /-> i : ℕ;  l : i < nD;  h✝ : i < dm b  ⊢ bad (V i) = 0 -/ exacts [all_zero.1 g i l, by decide])
    dsimp only
    rewrite [funext (VV.eq_1 _ (t + 1)), show Gm b (fun i => sg (V i)) = Gm b fun k => sg (if k < dm b then V k else 18014398509481984)
      from funext fun _ => by unfold Gm ip; /-> ⊢ ∑ i ∈ range (dm b), (fun i => sg (V i)) i * (fun i => co (grow b i) x✝) i = ∑ i ∈ range (dm b), (fun k => sg (if k < dm b then V k else 18014398509481984)) i * (fun i => co (grow b i) x✝) i -/ exact sum_congr rfl fun i m => by simp only [if_pos (mem_range.1 m)]]
    simp only [TR_succ, e1, e2, ← eV, edge_div j l, zero_add] at x ⊢
    --> x : (Rng nD fun k => xstep (ZE (j * nK + b)) k (dotN (fun k => if k < dm b then V k else 18014398509481984) (rC + b * nD + k) 0)) → Dom (72057594037927936 / ↑(ZE (j * nK + b))) (fun k => sg (xstep (ZE (j * nK + b)) k (dotN (fun k => if k < dm b then V k else 18014398509481984) (rC + b * nD + k) 0))) (Gm b fun i => sg (if i < dm b then V i else 18014398509481984))
    --> ⊢ nx (j * nK + b) < nH ∧ ((Rng nD fun x => xstep (ZE (j * nK + b)) x (dotN (fun k => if k < dm b then V k else 18014398509481984) (rC + b * nD + x) 0)) → Dom (72057594037927936 / ↑(ZE (j * nK + b))) (fun k => sg (xstep (ZE (j * nK + b)) k (dotN (fun k => if k < dm b then V k else 18014398509481984) (rC + b * nD + k) 0))) (Gm b fun k => sg (if k < dm b then V k else 18014398509481984)))
    exact ⟨nx1 b l, x⟩
  have r (x : Vec) (p : ∀ b < nK, model.Lim (Gm b fun i => sg (V i)) (LW b + x b)) := (model.letter k p).le ((hu g).le (by simp [ZE_pos]))
    (ψ := lo + (gain + ∑ b ∈ range nK, pl b * x b)) (by simp only [mix_eq, gain, mul_add, sum_add_distrib]; /-> x : Vec;  p : ∀ b < nK, model.Lim (Gm b fun i => sg (V i)) (LW b + x b)  ⊢ lo + (rest (walk.V t E dotP 0) + (XS j + ↑(∑ b ∈ range nK, mq (PI b) (walk.Y j dotV dist b * 1048576)) / 281474976710656) + log (72057594037927936 / ↑(ZE (E t))) - lo + ∑ b ∈ range nK, pl b * x b) ≤ rest (V 0) + (∑ x ∈ range nK, pl x * LW x + ∑ b ∈ range nK, pl b * x b) + log (72057594037927936 / ↑(ZE (E t))) -/ linarith only [show _ ≤ ∑ b ∈ range nK, pl b * LW b from XS_le j (walk.Y j dotV dist)])
  --> r : ∀ (x : Vec), (∀ b < nK, model.Lim (Gm b fun i => sg (V i)) (LW b + x b)) → model.Lim u (lo + (gain + ∑ b ∈ range nK, pl b * x b))
  --> ⊢ (long)
  clear_value gain down MS
  replace c := And.intro fSize.2.2.2.1 c
  --> c : 0 < nH ∧ ∑ k ∈ range nD, bad (V k) = 0 ∧ ∑ k ∈ range nD, bad (DK k) = 0 ∧ ∑ k ∈ range nD, mag (V k) < 45 * (V 0 - 18014398509481984) ∧ ∑ s ∈ range nX, shape s = 0 ∧ (∑ b ∈ range nK, if 0 < Y b then 0 else 1) = 0
  --> ⊢ (long)
  by_cases a : md = 1 ∧ o * walk.cum MS nK * 9 < tot * 8
  swap
  --> a : ¬(md = 1 ∧ o * ↑(walk.cum MS nK) * 9 < tot * 8)  ⊢ (long)
  · choose! x p q using fun b l => (K b l).fork (mul_pos om0 (pl_pos b)).le (B b l).1
    --> x : ℕ → ℝ;  p : ∀ b < nK, model.Lim (Gm b fun i => sg (V i)) (LW b + x b)
    --> q : ∀ b < nK, Ub (fun d => if cst 0 ≤ om * pl b * HP b then down b 0 (om * pl b) d else (if uniform (part d 1) 0 < om * pl b * HP b / cst 0 then down b 1 (cst 0 / ((1 - cst 0) * HP b)) (part d 0) * (1 - cst 0) else 1) * rexp (om * pl b * HP b)) (rexp (om * pl b * x b))
    --> ⊢ (long)
    refine ⟨max (gain + ∑ b ∈ range nK, pl b * x b) 0, max_rec' (fun x => model.Lim u (lo + x)) (r x p) (by simpa),
      (Ub.soften (((Ub.prod (range nK) fun b m => q b (mem_range.1 m)).smul (exp_nonneg (om * gain))).congr (fun _ => rfl) ?_)
        (by positivity) md).congr (fun d => (if_pos c).trans (if_neg a)) le_rfl⟩
    --> ⊢ (∏ i ∈ range nK, rexp (om * pl i * x i)) * rexp (om * gain) ≤ rexp (om * max (gain + ∑ b ∈ range nK, pl b * x b) 0)
    grw [← le_max_left, ← exp_sum, ← exp_add, mul_add, mul_sum, add_comm]; /-> ⊢ rexp (om * gain + ∑ x_1 ∈ range nK, om * pl x_1 * x x_1) ≤ rexp (om * gain + ∑ i ∈ range nK, om * (pl i * x i)) -/ simp only [mul_assoc, le_refl]
  --> a : md = 1 ∧ o * ↑(walk.cum MS nK) * 9 < tot * 8  ⊢ (long)
  have o0 : 0 < o := div_pos om0 Nat.ofNat_pos
  have t0 : 0 < tot := by linarith only [a.2, mul_nonneg o0.le (walk.cum MS nK).cast_nonneg]
  let z := max (o * walk.cum MS nK / tot) (cst 0)
  have z0 : 0 < z := lt_max_of_lt_right fCst.1
  have z1 : 0 < 1 - z := sub_pos.2 (max_lt ((div_lt_one t0).2 (by linarith only [a.2, t0])) fCst.2.1)
  choose! x p q using fun b l => K b l 1 _ (div_pos z0 (mul_pos z1 (B b l).1))
  --> x : ℕ → ℝ;  p : ∀ b < nK, model.Lim (Gm b fun i => sg (V i)) (LW b + x b)
  --> q : ∀ b < nK, Ub (down b 1 (z / ((1 - z) * HP b))) (Bd 1 (z / ((1 - z) * HP b) * x b))  ⊢ (long)
  refine ⟨_, r x p, (Ub.pick (n := nK) (c := fun n => walk.cum MS n) _ (div_pos (mul_pos z0 t0) o0) t0.le (by simp [cs])
    ((le_div_iff₀' o0).2 ((div_le_iff₀ t0).1 (le_max_left _ _))) fun b l => ⟨by
      --> b : ℕ;  l : b < nK  ⊢ ↑(walk.cum MS b) ≤ ↑(walk.cum MS (b + 1))
      simp [cs, sum_range_succ],
      (q b l).smul (mul_pos z1 t0).le⟩).congr (fun d => (if_pos c).trans (if_pos a)) ?_⟩
  --> ⊢ tot + ∑ b ∈ range nK, (↑(walk.cum MS (b + 1)) - ↑(walk.cum MS b)) / (z * tot / o) * (Bd 1 (z / ((1 - z) * HP b) * x b) * ((1 - z) * tot) - tot) ≤ Bd md (om * (gain + ∑ b ∈ range nK, pl b * x b))
  simp only [a.1, Bd, if_true]
  --> ⊢ tot + ∑ x_1 ∈ range nK, (↑(walk.cum MS (x_1 + 1)) - ↑(walk.cum MS x_1)) / (z * tot / o) * ((1 + z / ((1 - z) * HP x_1) * x x_1) * ((1 - z) * tot) - tot) ≤ 1 + om * (gain + ∑ b ∈ range nK, pl b * x b)
  rw [sum_congr rfl (g := fun b => om * (pl b * x b) - o * MS b) fun b m => by
    --> b : ℕ;  m : b ∈ range nK
    --> ⊢ (↑(walk.cum MS (b + 1)) - ↑(walk.cum MS b)) / (z * tot / o) * ((1 + z / ((1 - z) * HP b) * x b) * ((1 - z) * tot) - tot) = om * (pl b * x b) - o * ↑(MS b)
    have p := pl_pos b
    --> p : 0 < pl b
    have := (div_pos_iff_of_pos_right (mul_pos p Nat.ofNat_pos)).1 (B b (mem_range.1 m)).1
    --> this : 0 < ↑(MS b)
    rewrite [cs, cs, sum_range_succ]; clear_value z tot; unfold HP o; push_cast; /-> ⊢ (∑ x ∈ range b, ↑(MS x) + ↑(MS b) - ∑ x ∈ range b, ↑(MS x)) / (z * tot / (om / 4503599627370496)) * ((1 + z / ((1 - z) * (↑(MS b) / (pl b * 4503599627370496))) * x b) * ((1 - z) * tot) - tot) = om * (pl b * x b) - om / 4503599627370496 * ↑(MS b) -/ field,
    sum_sub_distrib, ← mul_sum, ← mul_sum, ← Nat.cast_sum, ← cs]
  --> ⊢ tot + (om * ∑ i ∈ range nK, pl i * x i - o * ↑(walk.cum MS nK)) ≤ 1 + om * (gain + ∑ b ∈ range nK, pl b * x b)
  unfold tot; /-> ⊢ 1 + om * gain + o * ↑(walk.cum MS nK) + … ≤ … -/ linarith

end

end

section -- L.Main


/-! The tree of references, and the bound. -/
noncomputable section
open Real Finset Numerics Chance
attribute [local irreducible] zoom mq Numerics.pair xstep less sqr RS RV nD nK nA nS KE MG ZE

abbrev inTree (e : ℕ) : Prop := 0 < nx e ∧ xp (nx e) = e

def worth (φ : Vec) (j : ℕ) : ℝ := rest (RV ((nQ + j) * nD)) + ∑ b ∈ range nK, pl b *
  if inTree (j * nK + b) then
    if j < nx (j * nK + b) ∧ j < nH then worth φ (nx (j * nK + b)) + LG (j * nK + b) else 0
  else φ (j * nK + b)
termination_by nH - j

theorem sum_edges (f : Vec) (n) : ∑ e ∈ range (n * nK), f e = ∑ j ∈ range n, ∑ b ∈ range nK, f (j * nK + b) := by
  induction n <;> simp [add_mul, sum_range_add, *]

variable [H : Fact Facts] {e j b : ℕ}

theorem parent (l : j < nH) (p : 0 < j) : xp j / nK < j ∧ nx (xp j) = j ∧ PT j = PT (xp j / nK) * pl (xp j % nK) := by
  obtain ⟨a, b⟩ := (fHead j l).2.2.2.1.resolve_left p.ne'
  --> a : xp j / nK < j;  b : nx (xp j) = j
  exact ⟨a, b, by rw [PT, if_neg p.ne', Nat.sub_sub_self (by omega)]⟩

theorem PT_pos (l : j < nH) : 0 < PT j := by
  induction j using Nat.strong_induction_on with | _ j ih
  --> ih : ∀ m < j, m < nH → 0 < PT m
  rcases j.eq_zero_or_pos with rfl | p
  --> ih : ∀ m < 0, m < nH → 0 < PT m;  l : 0 < nH  ⊢ 0 < PT 0
  · rw [PT]; /-> ⊢ 0 < if 0 = 0 then 1 else PT (0 - 1 - (0 - 1 - xp 0 / nK)) * pl (xp 0 % nK) -/ simp
  --> p : j > 0
  obtain ⟨a, -, c⟩ := parent l p
  --> a : xp j / nK < j;  c : PT j = PT (xp j / nK) * pl (xp j % nK)
  exact c ▸ mul_pos (ih _ a (a.trans l)) (pl_pos _)

theorem bet_spec (l : e / nK < nH) : ∃ x, model.Lim (Gm (e % nK) (RVec (nQ + e / nK))) (xB (nx e) + LG e + x) ∧
    Ub (bet1 e (cst 1 * flow e) (hope e (KE e))) (exp (cst 1 * flow e * x)) := by
  have i := e.mod_lt fSize.1
  --> i : e % nK < nK
  have n1 := (fHead _ l).2.2.2.2 _ i
  --> n1 : nx (e / nK * nK + e % nK) < nH
  have k := (fBell _ l).1 _ i
  --> k : 0 < KE (e / nK * nK + e % nK) ∧ KE (e / nK * nK + e % nK) ≤ 1
  have g := LG_le l i
  --> g : model.Le (LG (e / nK * nK + e % nK)) (RVec (nQ + nx (e / nK * nK + e % nK))) (Gm (e % nK) (RVec (nQ + e / nK)))
  rw [Nat.div_add_mod'] at n1 k g
  --> n1 : nx e < nH;  k : 0 < KE e ∧ KE e ≤ 1
  --> g : model.Le (LG e) (RVec (nQ + nx e)) (Gm (e % nK) (RVec (nQ + e / nK)))
  have m0 := hope_pos n1 k.1 k.2
  --> m0 : 0 < hope e (KE e)
  obtain ⟨c0, c1, c2⟩ := fCst
  --> c0 : 0 < cst 0;  c1 : cst 0 < 1;  c2 : 0 < cst 1
  have z : path e 0 0 0 0 0 0 = e := by rw [path, if_pos rfl]
  exact (walk_spec 60 e 0 0 0 0 0 0 ((ref_lim _ n1).le g le_rfl) (by simp only [TR_one, z]; exact ⟨n1, kid_dom l⟩)).fork
    (w := cst 1 * flow e) (mul_nonneg c2.le (ite_nonneg le_rfl (mul_pos (PT_pos l) (pl_pos _)).le)) m0

theorem inTree.lt (t : inTree (j * nK + b)) (l : j < nH) (i : b < nK) : j < nx (j * nK + b) ∧ j < nH := by
  simpa only [t.2, edge_div j i, l, and_true] using (parent ((fHead j l).2.2.2.2 b i) t.1).1

theorem worth_lim {φ : Vec} (h : ∀ e, e / nK < nH → model.Lim (Gm (e % nK) (RVec (nQ + e / nK))) (φ e)) (j) (l : j < nH) :
    model.Lim (RVec (nQ + j)) (worth φ j) := by
  rw [worth, ← add_zero (_ * nD), ← mix_eq fun i => RV ((nQ + j) * nD + i)]
  --> ⊢ model.Lim (RVec (nQ + j)) (model.mix (fun i => sg (RV ((nQ + j) * nD + i))) fun b => if inTree (j * nK + b) then if j < nx (j * nK + b) ∧ j < nH then worth φ (nx (j * nK + b)) + LG (j * nK + b) else 0 else φ (j * nK + b))
  refine model.letter (ref_inK l) fun b (i : b < nK) => ?_
  --> b : ℕ;  i : b < nK
  --> ⊢ model.Lim (model.G b (RVec (nQ + j))) (if inTree (j * nK + b) then … else φ (j * nK + b))
  by_cases t : inTree (j * nK + b)
  --> t : inTree (j * nK + b)
  · have := t.lt l i
    --> this : j < nx (j * nK + b) ∧ j < nH
    rw [if_pos t, if_pos this]
    --> ⊢ model.Lim (model.G b (RVec (nQ + j))) (worth φ (nx (j * nK + b)) + LG (j * nK + b))
    exact (worth_lim h _ ((fHead j l).2.2.2.2 b i)).le (LG_le l i) le_rfl
  --> t : ¬inTree (j * nK + b)
  · simpa only [if_neg t, edge_div j i, l, true_imp_iff, model] using h (j * nK + b)
termination_by nH - j

theorem worth_zero (φ : Vec) :
    worth φ 0 = total + ∑ e ∈ range (nH * nK), flow e * (φ e - (xB (nx e) + LG e)) := by
  have t : ∑ j ∈ (range nH).erase 0, PT j * worth φ j =
      ∑ e ∈ range (nH * nK) with inTree e, PT (e / nK) * pl (e % nK) * worth φ (nx e) := by
    apply sum_nbij' xp nx <;>
      simp only [mem_erase, mem_filter, mem_range, ← Nat.div_lt_iff_lt_mul fSize.1, ← pos_iff_ne_zero, inTree, and_imp]
    --> ⊢ ∀ (a : ℕ), 0 < a → a < nH → xp a / nK < nH ∧ 0 < nx (xp a) ∧ xp (nx (xp a)) = xp a
    · intro j p l; /-> j : ℕ;  p : 0 < j;  l : j < nH  ⊢ xp j / nK < nH ∧ 0 < nx (xp j) ∧ xp (nx (xp j)) = xp j -/ simp [parent l p, p, (parent l p).1.trans l]
    --> ⊢ ∀ (a : ℕ), a / nK < nH → 0 < nx a → xp (nx a) = a → 0 < nx a ∧ nx a < nH
    · exact fun e l p _ => ⟨p, Nat.div_add_mod' e nK ▸ (fHead _ l).2.2.2.2 _ (e.mod_lt fSize.1)⟩
    --> ⊢ ∀ (a : ℕ), 0 < a → a < nH → nx (xp a) = a
    · exact fun j p l => (parent l p).2.1
    --> ⊢ ∀ (a : ℕ), a / nK < nH → 0 < nx a → xp (nx a) = a → xp (nx a) = a
    · simp
    --> ⊢ ∀ (a : ℕ), 0 < a → a < nH → PT a * worth φ a = PT (xp a / nK) * pl (xp a % nK) * worth φ (nx (xp a))
    · intro j p l; /-> j : ℕ;  p : 0 < j;  l : j < nH  ⊢ PT j * worth φ j = PT (xp j / nK) * pl (xp j % nK) * worth φ (nx (xp j)) -/ rw [(parent l p).2.2, (parent l p).2.1]
  have s : ∑ j ∈ range nH, PT j * worth φ j = ∑ j ∈ range nH, PT j * rest (RV ((nQ + j) * nD)) +
      ∑ e ∈ range (nH * nK), PT (e / nK) * (pl (e % nK) * if inTree e then worth φ (nx e) + LG e else φ e) := by
    rw [sum_edges, ← sum_add_distrib]
    --> ⊢ ∑ j ∈ range nH, PT j * worth φ j = ∑ x ∈ range nH, (PT x * rest (RV ((nQ + x) * nD)) + ∑ b ∈ range nK, PT ((x * nK + b) / nK) * (pl ((x * nK + b) % nK) * if inTree (x * nK + b) then worth φ (nx (x * nK + b)) + LG (x * nK + b) else φ (x * nK + b)))
    refine sum_congr rfl fun j l => ?_
    --> j : ℕ;  l : j ∈ range nH
    --> ⊢ PT j * worth φ j = PT j * rest (RV ((nQ + j) * nD)) + ∑ b ∈ range nK, PT ((j * nK + b) / nK) * (pl ((j * nK + b) % nK) * if inTree (j * nK + b) then worth φ (nx (j * nK + b)) + LG (j * nK + b) else φ (j * nK + b))
    rw [worth, mul_add, mul_sum, add_right_inj]
    --> ⊢ ∑ i ∈ range nK, PT j * (pl i * if inTree (j * nK + i) then if j < nx (j * nK + i) ∧ j < nH then worth φ (nx (j * nK + i)) + LG (j * nK + i) else 0 else φ (j * nK + i)) = …
    refine sum_congr rfl fun b i => ?_
    --> b : ℕ;  i : b ∈ range nK
    --> ⊢ PT j * (pl b * if inTree (j * nK + b) then if j < nx (j * nK + b) ∧ j < nH then … else 0 else φ (j * nK + b)) = PT ((j * nK + b) / nK) * (pl ((j * nK + b) % nK) * if inTree (j * nK + b) then worth φ (nx (j * nK + b)) + LG (j * nK + b) else φ (j * nK + b))
    rw [mem_range] at l i
    --> l : j < nH;  i : b < nK
    by_cases t : inTree (j * nK + b)
    --> t : inTree (j * nK + b)
    · simp only [edge_div j i, if_pos (t.lt l i)]
    --> t : ¬inTree (j * nK + b)
    · simp only [edge_div j i, if_neg t]
  rw [← add_sum_erase _ _ (mem_range.2 fSize.2.2.2.1), t, sum_filter, PT, if_pos rfl, one_mul] at s
  --> s : (worth φ 0 + ∑ a ∈ range (nH * nK), if inTree a then PT (a / nK) * pl (a % nK) * worth φ (nx a) else 0) = …
  rw [eq_sub_of_add_eq s, Numerics.total, add_assoc, add_sub_assoc, ← sum_sub_distrib, ← sum_add_distrib]
  --> ⊢ ∑ j ∈ range nH, PT j * rest (RV ((nQ + j) * nD)) + ∑ x ∈ range (nH * nK), (PT (x / nK) * (pl (x % nK) * if inTree x then worth φ (nx x) + LG x else φ x) - if inTree x then PT (x / nK) * pl (x % nK) * worth φ (nx x) else 0) = ∑ j ∈ range nH, PT j * rest (RV ((nQ + j) * nD)) + ∑ x ∈ range (nH * nK), (PT (x / nK) * pl (x % nK) * LG x + flow x * xB (nx x) + flow x * (φ x - (xB (nx x) + LG x)))
  congr! 2 with e
  --> e : ℕ;  a✝ : e ∈ range (nH * nK)
  --> ⊢ (PT (e / nK) * (pl (e % nK) * if inTree e then worth φ (nx e) + LG e else φ e) - if inTree e then PT (e / nK) * pl (e % nK) * worth φ (nx e) else 0) = PT (e / nK) * pl (e % nK) * LG e + flow e * xB (nx e) + flow e * (φ e - (xB (nx e) + LG e))
  unfold flow inTree; /-> ⊢ (PT (e / nK) * (pl (e % nK) * if 0 < nx e ∧ xp (nx e) = e then worth φ (nx e) + LG e else φ e) - if 0 < nx e ∧ xp (nx e) = e then … else 0) = PT (e / nK) * pl (e % nK) * LG e + (if 0 < nx e ∧ xp (nx e) = e then 0 else PT (e / nK) * pl (e % nK)) * xB (nx e) + (if 0 < nx e ∧ xp (nx e) = e then 0 else PT (e / nK) * pl (e % nK)) * (φ e - (xB (nx e) + LG e)) -/ split_ifs <;> ring

theorem lower_bound {x : ℝ} (h : x * log 2 ≤ log (bet / 1048576) / 16 + cst 2) : Lower x := by
  choose! φ L U using @bet_spec _
  --> φ : {e : ℕ} → ℝ
  --> L : ∀ {e : ℕ}, e / nK < nH → model.Lim (Gm (e % nK) (RVec (nQ + e / nK))) (xB (nx e) + LG e + φ)
  --> U : ∀ {e : ℕ}, e / nK < nH → Ub (bet1 e (cst 1 * flow e) (hope e (KE e))) (rexp (cst 1 * flow e * φ))
  have P := Ub.prod (range (nH * nK)) fun e m => U ((Nat.div_lt_iff_lt_mul fSize.1).2 (mem_range.1 m))
  --> P : Ub (fun d => ∏ i ∈ range (nH * nK), bet1 i (cst 1 * flow i) (hope i (KE i)) (part d i)) (∏ i ∈ range (nH * nK), rexp (cst 1 * flow i * φ))
  simp only [← exp_sum, mul_assoc, ← mul_sum] at P
  --> P : Ub … (rexp (cst 1 * ∑ i ∈ range (nH * nK), flow i * φ))
  replace P := P.congr (g := wealth) (fun d => prod_congr rfl fun e m => by simp only [Nat.mod_add_div, if_pos (mem_range.1 m)]) le_rfl
  --> P : Ub wealth (rexp (cst 1 * ∑ i ∈ range (nH * nK), flow i * φ))
  obtain ⟨d, ⟨p, -⟩, q⟩ := P.markov (exp_tiny.trans fLuck)
  --> d : Draw;  q : wealth d < rexp (cst 1 * ∑ i ∈ range (nH * nK), flow i * φ + 20.7235)
  --> p : rexp 20.7235 ≤ wealth d * rexp (cst 1 * (tau 0 + total))
  have := exp_lt_exp.1 ((p.trans_lt (mul_lt_mul_of_pos_right q (exp_pos _))).trans_eq (exp_add _ _).symm)
  --> this : 20.7235 < cst 1 * ∑ i ∈ range (nH * nK), flow i * φ + 20.7235 + cst 1 * (tau 0 + total)
  refine model.final (worth_lim @L 0 fSize.2.2.2.1) (?_ : 0 ≤ tau 0 + _) h
  --> ⊢ 0 ≤ tau 0 + worth (fun e => xB (nx e) + LG e + φ) 0
  simp only [worth_zero, add_sub_cancel_left]; /-> ⊢ 0 ≤ tau 0 + (total + ∑ x ∈ range (nH * nK), flow x * φ) -/ nlinarith only [this, fCst.2.2]

end

theorem main : Facts → Lower (0.083992756158) :=
  fun h => @lower_bound ⟨h⟩ _ (@fBound ⟨h⟩)

end
```

## Numerical facts for the upper bound

The proof assumes some finite numerical facts, as the proposition `Facts`, with their definitions in the namespace `Numerics`. They were checked in ball arithmetic by a generated program, which isn't shown.

Some assertions are random. `Passes d` says that those hold for a draw `d` of independent uniform numbers, whose law is `Chance.law`. Of them, `Facts` says only that they hold with probability above 10⁻⁹.

## Proof for the upper bound

What is the same as in the lower bound's proof, or nearly so, is left out.

```lean
-- Left out here: 16 repetitive declarations (sum_word_zero, sum_word_succ, source_cons, …, blockRate_le).
section
noncomputable section
open Problem Real Finset
variable {n : ℕ} (Q : Word n → ℝ)

def Zt (t : ℝ) (x : Word n) : ℝ := ∑ y, Q y * exp (hammingDist x y * t)
def Wt (t : ℝ) (x y : Word n) : ℝ := Q y * exp (hammingDist x y * t - log (Zt Q t x))
def Phi (t : ℝ) : ℝ := t * ((n + 1) / 16) - ∑ x, source x * log (Zt Q t x)
def Dt (t : ℝ) : ℝ := ∑ x, source x * ∑ y, Wt Q t x y * hammingDist x y

variable {Q} (hQ : Q ∈ stdSimplex ℝ (Word n))
include hQ

theorem Zt_pos (t x) : 0 < Zt Q t x := by
  obtain ⟨y, a, b⟩ := exists_ne_zero_of_sum_ne_zero (hQ.2 ▸ one_ne_zero : ∑ y, Q y ≠ 0)
  --> y : Word n;  a : y ∈ univ;  b : Q y ≠ 0
  exact sum_pos' (fun y _ => mul_nonneg (hQ.1 y) (exp_pos _).le) ⟨y, a, mul_pos ((hQ.1 y).lt_of_ne' b) (exp_pos _)⟩

theorem Wt_mem (t x) : Wt Q t x ∈ stdSimplex ℝ (Word n) :=
  ⟨fun y => mul_nonneg (hQ.1 y) (exp_pos _).le, by
    --> ⊢ ∑ x_1, Wt Q t x x_1 = 1
    simp only [Wt, exp_sub, exp_log (Zt_pos hQ t x), ← mul_div_assoc, ← sum_div]
    --> ⊢ (∑ i, Q i * rexp (↑(hammingDist x i) * t)) / Zt Q t x = 1
    exact div_self (Zt_pos hQ t x).ne'⟩

theorem Wt_mean (t a : ℝ) (c : Word n → ℝ) :
    ∑ x, source x * ∑ y, Wt Q t x y * (hammingDist x y * a - c x) = Dt Q t * a - ∑ x, source x * c x := by
  simp only [mul_sub, sum_sub_distrib, ← mul_assoc, ← sum_mul, (Wt_mem hQ t _).2, one_mul, Dt]

theorem Phi_le (t s : ℝ) : Phi Q s ≤ Phi Q t + (s - t) * ((n + 1) / 16 - Dt Q t) := by
  have h (x) : ∑ y, Wt Q t x y * (hammingDist x y * (s - t) - (log (Zt Q s x) - log (Zt Q t x) - 1)) ≤ 1 := by
    refine le_trans (sum_le_sum fun y _ => ?_) (Wt_mem hQ s x).2.le
    --> y : Word n;  x✝ : y ∈ univ
    --> ⊢ Wt Q t x y * (↑(hammingDist x y) * (s - t) - (log (Zt Q s x) - log (Zt Q t x) - 1)) ≤ Wt Q s x y
    have := hQ.1 y
    --> this : 0 ≤ Q y
    have e (z : ℝ) : z ≤ exp (z - 1) := by linarith [add_one_le_exp (z - 1)]
    unfold Wt
    --> ⊢ Q y * rexp (↑(hammingDist x y) * t - log (Zt Q t x)) * … ≤ Q y * rexp (↑(hammingDist x y) * s - log (Zt Q s x))
    grw [e (_ * (s - t) - _), mul_assoc, ← exp_add]
    --> ⊢ Q y * rexp (↑(hammingDist x y) * t - log (Zt Q t x) + (↑(hammingDist x y) * (s - t) - … - 1)) ≤ …
    gcongr 2; /-> ⊢ … + … ≤ ↑(hammingDist x y) * s - log (Zt Q s x) -/ linarith
  have := sum_le_sum (s := univ) fun x _ => mul_le_mul_of_nonneg_left (h x) (source_pos x).le
  --> this : ∑ i, source i * ∑ y, Wt Q t i y * (↑(hammingDist i y) * (s - t) - (log (Zt Q s i) - log (Zt Q t i) - 1)) ≤ ∑ i, source i * 1
  rw [Wt_mean hQ] at this
  --> this : Dt Q t * (s - t) - ∑ x, source x * (log (Zt Q s x) - log (Zt Q t x) - 1) ≤ ∑ i, source i * 1
  simp only [mul_sub, sum_sub_distrib, Phi] at this ⊢; /-> this : Dt Q t * s - Dt Q t * t - (∑ x, source x * log (Zt Q s x) - ∑ x, source x * log (Zt Q t x) - ∑ x, source x * 1) ≤ ∑ i, source i * 1  ⊢ s * ((↑n + 1) / 16) - ∑ x, source x * log (Zt Q s x) ≤ t * ((↑n + 1) / 16) - ∑ x, source x * log (Zt Q t x) + ((s - t) * ((↑n + 1) / 16) - (s - t) * Dt Q t) -/ linarith

theorem base_bound {a b c U : ℝ} (ab : a < b) (bc : b < c) (ha : Phi Q a ≤ Phi Q b) (hc : Phi Q c ≤ Phi Q b)
    (ua : Phi Q b + (c - b) / (b - a) * (Phi Q b - Phi Q a) ≤ U)
    (uc : Phi Q b + (a - b) / (b - c) * (Phi Q b - Phi Q c) ≤ U) : blockRate n * log 2 ≤ U := by
  have cz (x) : Continuous fun t => log (Zt Q t x) := .log (by unfold Zt; fun_prop) fun t => (Zt_pos hQ t x).ne'
  have cd : Continuous (Dt Q) := by
    have cw (x y) : Continuous fun t => Wt Q t x y := (Continuous.sub (by fun_prop) (cz x)).rexp.const_mul _
    unfold Dt; /-> ⊢ Continuous fun t => ∑ x, source x * ∑ y, Wt Q t x y * ↑(hammingDist x y) -/ fun_prop
  obtain ⟨t, ⟨t1, t2⟩, e⟩ := intermediate_value_Icc (ab.trans bc).le cd.continuousOn (a := a) (b := c)
    (show ((n : ℝ) + 1) / 16 ∈ _ from ⟨by nlinarith [Phi_le hQ a b], by nlinarith [Phi_le hQ c b]⟩)
  --> t : ℝ;  e : Dt Q t = (↑n + 1) / 16;  t1 : a ≤ t;  t2 : t ≤ c
  grw [blockRate_le ⟨Wt_mem hQ t, by simp [← e, Dt, mul_sum, mul_assoc]⟩,
    info_le (Wt_mem hQ t) hQ _ fun _ _ => le_rfl, Wt_mean hQ, e, mul_comm, ← Phi, Phi_le hQ b t]
  --> ⊢ Phi Q b + (t - b) * ((↑n + 1) / 16 - Dt Q b) ≤ U
  have h1 := Phi_le hQ b a
  --> h1 : Phi Q a ≤ Phi Q b + (a - b) * ((↑n + 1) / 16 - Dt Q b)
  have h2 := Phi_le hQ b c
  --> h2 : Phi Q c ≤ Phi Q b + (c - b) * ((↑n + 1) / 16 - Dt Q b)
  generalize ((n : ℝ) + 1) / 16 - Dt Q b = s at *
  --> s : ℝ;  h1 : Phi Q a ≤ Phi Q b + (a - b) * s;  h2 : Phi Q c ≤ Phi Q b + (c - b) * s
  --> ⊢ Phi Q b + (t - b) * s ≤ U
  have p := sub_pos.2 ab
  --> p : 0 < b - a
  have q := sub_pos.2 bc
  --> q : 0 < c - b
  rcases le_total 0 s with h | h
  --> h : 0 ≤ s
  · grw [← ua, ← show (b - a) * s ≤ Phi Q b - Phi Q a by linarith]; field_simp; /-> ⊢ Phi Q b + (t - b) * s ≤ Phi Q b + s * (c - b) -/ nlinarith
  --> h : s ≤ 0
  · grw [← uc, ← neg_div_neg_eq, neg_sub, neg_sub, ← show (c - b) * -s ≤ Phi Q b - Phi Q c by linarith]
    --> ⊢ Phi Q b + (t - b) * s ≤ Phi Q b + (b - a) / (c - b) * ((c - b) * -s)
    field_simp; /-> ⊢ Phi Q b + (t - b) * s ≤ Phi Q b + -(s * (b - a)) -/ nlinarith

-- Left out here: 31 repetitive declarations (PF, dl, psi, …, sum_range_two_mul).
end
noncomputable section
open Problem Real Finset Numerics

def dg (s : ℕ) : ℕ := rp (s + 1) - rp s
def wd (s i : ℕ) : ℕ := ew (rp s + i)
def tgt (x s b : ℕ) : ℕ := 2 * (x % 1048576 / 2) + (x + s + b) % 2
def hh (x : ℕ) : ℝ := (x / 1048576 : ℕ) / 4294967296
def Bk (k : ℕ) : ℝ := bet k / 4294967296
def TT (k b : ℕ) (v : ℕ → ℝ) (s : ℕ) : ℝ :=
  Bk k ^ (s % 2) * ∑ i ∈ range (dg (s / 2)), hh (wd (s / 2) i) * v (tgt (wd (s / 2) i) s b)
abbrev Fn := PF (· < nS)

theorem hh_nonneg (x) : 0 ≤ hh x := by unfold hh; /-> ⊢ 0 ≤ ↑(x / 1048576) / 4294967296 -/ positivity
theorem Bk_nonneg (k) : 0 ≤ Bk k := by unfold Bk; /-> ⊢ 0 ≤ ↑(bet k) / 4294967296 -/ positivity
theorem pb_pos (b) : 0 < pb b := by unfold pb; positivity
theorem sum_pb (F : ℕ → ℝ) : ∑ b ∈ range 2, pb b * F b = 24 / 25 * F 0 + 1 / 25 * F 1 := by
  simp [sum_range_succ, pb]

def qq : (n : ℕ) → ℕ → Bool → Word n → ℝ
  | 0, _, a, y => if y 0 = a then 1 else 0
  | n + 1, s, a, y => if y 0 = a then
      ∑ i ∈ range (dg s), hh (wd s i) * qq n (wd s i % 1048576 / 2) (a ^^ (wd s i).bodd) (Fin.tail y) else 0

def QQ (n : ℕ) (y : Word n) : ℝ := (qq n 0 false y + qq n 0 true y) / 2

def RR (k : ℕ) {n : ℕ} (x : Word n) (s : ℕ) : ℝ := ∑ y, qq n (s / 2) (x 0 ^^ s.bodd) y * Bk k ^ hammingDist x y

theorem RR_zero (k) (x : Word 0) : RR k x = fun s => Bk k ^ (s % 2) := by
  ext s
  --> s : ℕ  ⊢ RR k x s = Bk k ^ (s % 2)
  rw [RR, sum_word_zero, Nat.mod_two_of_bodd]
  --> ⊢ (∑ a, (qq 0 (s / 2) (x 0 ^^ s.bodd) fun x => a) * Bk k ^ hammingDist x fun x => a) = Bk k ^ s.bodd.toNat
  cases h : x 0 <;> cases s.bodd <;> simp [qq, dist_sum, h]

theorem RR_cons (k) {n} (a) (x : Word n) : RR k (Fin.cons a x : Word (n + 1)) = TT k (a ^^ x 0).toNat (RR k x) := by
  ext s
  --> s : ℕ  ⊢ RR k (Fin.cons a x) s = TT k (a ^^ x 0).toNat (RR k x) s
  have e (w b) : tgt w s b / 2 = w % 1048576 / 2 := by unfold tgt; /-> ⊢ (2 * (w % 1048576 / 2) + (w + s + b) % 2) / 2 = w % 1048576 / 2 -/ omega
  have f (w) : (x 0 ^^ (tgt w s (a ^^ x 0).toNat).bodd) = ((a ^^ s.bodd) ^^ w.bodd) := by
    have (n : ℕ) : (n % 2).bodd = n.bodd := by rw [Nat.mod_two_of_bodd]; /-> ⊢ n.bodd.toNat.bodd = n.bodd -/ cases n.bodd <;> rfl
    cases a <;> cases x 0 <;> simp [tgt, this, Bool.xor_comm]
  have g : (if a = (a ^^ s.bodd) then 0 else 1) = s % 2 := by
    rw [Nat.mod_two_of_bodd]; /-> ⊢ (if a = (a ^^ s.bodd) then 0 else 1) = s.bodd.toNat -/ cases a <;> cases s.bodd <;> rfl
  simp only [RR, TT, sum_word_succ, e, f, g, qq, dist_cons, Fin.cons_zero, Fin.tail_cons, ite_mul, zero_mul,
    Fintype.sum_ite_eq', mul_sum, sum_mul]
  --> ⊢ ∑ x_1, ∑ x_2 ∈ range (dg (s / 2)), hh (wd (s / 2) x_2) * qq n (wd (s / 2) x_2 % 1048576 / 2) (a ^^ s.bodd ^^ (wd (s / 2) x_2).bodd) x_1 * Bk k ^ (s % 2 + hammingDist x x_1) = ∑ x_1 ∈ range (dg (s / 2)), ∑ i, Bk k ^ (s % 2) * (hh (wd (s / 2) x_1) * (qq n (wd (s / 2) x_1 % 1048576 / 2) (a ^^ s.bodd ^^ (wd (s / 2) x_1).bodd) i * Bk k ^ hammingDist x i))
  rw [sum_comm]; congr! 2; /-> a✝¹ : x✝¹ ∈ range (dg (s / 2));  a✝ : x✝ ∈ univ  ⊢ hh (wd (s / 2) x✝¹) * qq n (wd (s / 2) x✝¹ % 1048576 / 2) (a ^^ s.bodd ^^ (wd (s / 2) x✝¹).bodd) x✝ * Bk k ^ (s % 2 + hammingDist x x✝) = Bk k ^ (s % 2) * (hh (wd (s / 2) x✝¹) * (qq n (wd (s / 2) x✝¹ % 1048576 / 2) (a ^^ s.bodd ^^ (wd (s / 2) x✝¹).bodd) x✝ * Bk k ^ hammingDist x x✝)) -/ ring

variable [H : Fact Facts]

def fBas := H.out.1
def gR := Gather.make (c := fun e => e) id H.out.2.1 fun _ h => ⟨h, rfl⟩
def gC := Gather.make (k := fun e => ew e % 1048576 / 2) cv H.out.2.2.1 H.out.2.2.2.2.1
def gI := Gather.make iv H.out.2.2.2.1 H.out.2.2.2.2.2.1
def fRest := H.out.2.2.2.2.2.2
def fPos := fRest.2.1
def fEdge0 := fRest.2.2.1
def fSup0 := fRest.2.2.2.1
def fLo0 := fRest.2.2.2.2.1
def fOm := fRest.2.2.2.2.2.1
def fHi := fRest.2.2.2.2.2.2.1
def fEnd := fRest.2.2.2.2.2.2.2

theorem fDeg {s} (h : s < nH) : dg s < 8 ∧ ∑ i ∈ range (dg s), wd s i / 1048576 = 4294967296 := fRest.1 s h
theorem half_lt {s} (h : s < nS) : s / 2 < nH := by unfold nS at h; /-> h : s < 2 * nH -/ omega
theorem dst_lt {s i} (h : s < nH) (hi : i < dg s) : wd s i % 1048576 / 2 < nH := gC.lt _ (gR.mem s h i hi)
theorem tgt_lt {s i} (h : s < nS) (hi : i < dg (s / 2)) (b) : tgt (wd (s / 2) i) s b < nS := by
  have := dst_lt (half_lt h) hi
  --> this : wd (s / 2) i % 1048576 / 2 < nH
  unfold tgt nS; /-> ⊢ 2 * (wd (s / 2) i % 1048576 / 2) + (wd (s / 2) i + s + b) % 2 < 2 * nH -/ omega
theorem sum_hh {s} (h : s < nH) : ∑ i ∈ range (dg s), hh (wd s i) = 1 := by
  simp only [hh, ← sum_div, ← Nat.cast_sum, (fDeg h).2]; /-> ⊢ ↑4294967296 / 4294967296 = 1 -/ simp
theorem bet_le (k : Fin 3) : 0 < bet k ∧ bet 1 ≤ bet k ∧ bet k ≤ bet 2 ∧ bet k ≤ 4294967296 := by
  have := fBas
  --> this : 0 < nH ∧ 0 < tot ∧ 0 < bet 1 ∧ bet 1 < bet 0 ∧ bet 0 < bet 2 ∧ bet 2 < 4294967296
  fin_cases k <;> dsimp only <;> omega
theorem Bk_pos (k : Fin 3) : 0 < Bk k := by have := (bet_le k).1; unfold Bk; /-> this : 0 < bet ↑k  ⊢ 0 < ↑(bet ↑k) / 4294967296 -/ positivity

theorem TT_mono {k b s} {u v : ℕ → ℝ} (h : ∀ s < nS, u s ≤ v s) (hs : s < nS) : TT k b u s ≤ TT k b v s := by
  unfold TT hh Bk; gcongr with i hi
  --> i : ℕ;  hi : i ∈ range (dg (s / 2))  ⊢ u (tgt (wd (s / 2) i) s b) ≤ v (tgt (wd (s / 2) i) s b)
  exact h _ (tgt_lt hs (mem_range.1 hi) b)

def PF.next (k : Fin 3) (b : ℕ) (a : Fn) : Fn where
  f v := a.f (TT k b v)
  add u v := by rw [← a.add]; unfold TT; /-> ⊢ (a.f fun s => Bk ↑k ^ (s % 2) * ∑ i ∈ range (dg (s / 2)), hh (wd (s / 2) i) * (fun x => u x + v x) (tgt (wd (s / 2) i) s b)) = a.f fun x => Bk ↑k ^ (x % 2) * ∑ i ∈ range (dg (x / 2)), hh (wd (x / 2) i) * u (tgt (wd (x / 2) i) x b) + Bk ↑k ^ (x % 2) * ∑ i ∈ range (dg (x / 2)), hh (wd (x / 2) i) * v (tgt (wd (x / 2) i) x b) -/ simp only [mul_add, sum_add_distrib]
  mul c v := by rw [← a.mul]; unfold TT; /-> ⊢ (a.f fun s => Bk ↑k ^ (s % 2) * ∑ i ∈ range (dg (s / 2)), hh (wd (s / 2) i) * (fun x => c * v x) (tgt (wd (s / 2) i) s b)) = a.f fun x => c * (Bk ↑k ^ (x % 2) * ∑ i ∈ range (dg (x / 2)), hh (wd (x / 2) i) * v (tgt (wd (x / 2) i) x b)) -/ simp only [mul_sum, mul_left_comm]
  mono h := a.mono fun s => TT_mono h
  one := a.pos fun s h => by simp [TT, sum_hh (half_lt h), Bk_pos]

def Op (k : Fin 3) (F : Fn → ℝ) (a : Fn) : ℝ := 24 / 25 * F (a.next k 0) + 1 / 25 * F (a.next k 1)

def aStart : Fn where
  f v := (v 0 + v 1) / 2
  add u v := by ring
  mul c v := by ring
  mono h := by have := fBas.1; /-> this : 0 < nH  ⊢ (u✝ 0 + u✝ 1) / 2 ≤ (v✝ 0 + v✝ 1) / 2 -/ gcongr <;> apply h <;> unfold nS <;> omega
  one := by norm_num

theorem qq_mem (n) {s} (h : s < nH) (a) : qq n s a ∈ stdSimplex ℝ (Word n) := by
  induction n generalizing s a with
  --> ⊢ qq 0 s a ∈ stdSimplex ℝ (Word 0)
  | zero => exact ⟨fun y => by unfold qq; positivity, by simp only [sum_word_zero, qq, Fintype.sum_ite_eq']⟩
  | succ n ih =>
    --> ih : ∀ {s : ℕ}, s < nH → ∀ (a : Bool), qq n s a ∈ stdSimplex ℝ (Word n)
    --> ⊢ qq (n + 1) s a ∈ stdSimplex ℝ (Word (n + 1))
    have k (i) (hi : i ∈ range (dg s)) := ih (dst_lt h (mem_range.1 hi))
    --> k : ∀ i ∈ range (dg s), ∀ (a : Bool), qq n (wd s i % 1048576 / 2) a ∈ stdSimplex ℝ (Word n)
    refine ⟨fun y => ite_nonneg (sum_nonneg fun i hi => mul_nonneg (hh_nonneg _) ((k i hi _).1 _)) le_rfl, ?_⟩
    --> ⊢ ∑ x, qq (n + 1) s a x = 1
    simp only [sum_word_succ, qq, Fin.cons_zero, Fin.tail_cons, Fintype.sum_ite_eq']
    --> ⊢ ∑ x, ∑ x_1 ∈ range (dg s), hh (wd s x_1) * qq n (wd s x_1 % 1048576 / 2) (a ^^ (wd s x_1).bodd) x = 1
    rw [sum_comm, ← sum_hh h]
    --> ⊢ ∑ y ∈ range (dg s), ∑ x, hh (wd s y) * qq n (wd s y % 1048576 / 2) (a ^^ (wd s y).bodd) x = ∑ i ∈ range (dg s), hh (wd s i)
    exact sum_congr rfl fun i hi => by rw [← mul_sum, (k i hi _).2, mul_one]

theorem QQ_mem (n) : QQ n ∈ stdSimplex ℝ (Word n) := by
  have k := qq_mem n fBas.1
  --> k : ∀ (a : Bool), qq n 0 a ∈ stdSimplex ℝ (Word n)
  exact ⟨fun y => div_nonneg (add_nonneg ((k _).1 y) ((k _).1 y)) (by simp),
    by simp [QQ, ← sum_div, sum_add_distrib, (k _).2]⟩

theorem sum_log_RR (k : Fin 3) (n) (a : Fn) : ∑ x : Word n, source x * log (a.f (RR k x)) =
    (Op k)^[n] (fun a => log (a.f fun s => Bk k ^ (s % 2))) a := by
  induction n generalizing a with
  --> ⊢ ∑ x, source x * log (a.f (RR (↑k) x)) = (Op k)^[0] (fun a => log (a.f fun s => Bk ↑k ^ (s % 2))) a
  | zero => simp [RR_zero, ← sum_mul, sum_source]
  | succ n ih =>
    --> ih : ∀ (a : Fn), ∑ x, source x * log (a.f (RR (↑k) x)) = (Op k)^[n] (fun a => log (a.f fun s => Bk ↑k ^ (s % 2))) a
    --> ⊢ ∑ x, source x * log (a.f (RR (↑k) x)) = (Op k)^[n + 1] (fun a => log (a.f fun s => Bk ↑k ^ (s % 2))) a
    rw [Function.iterate_succ_apply', Op, ← ih, ← ih, sum_word_succ, mul_sum, mul_sum, ← sum_add_distrib]
    --> ⊢ ∑ x, ∑ a_1, source (Fin.cons a_1 x) * log (a.f (RR (↑k) (Fin.cons a_1 x))) = ∑ x, (24 / 25 * (source x * log ((PF.next k 0 a).f (RR (↑k) x))) + 1 / 25 * (source x * log ((PF.next k 1 a).f (RR (↑k) x))))
    refine sum_congr rfl fun x _ => ?_
    --> x : Word n;  x✝ : x ∈ univ
    --> ⊢ ∑ a_1, source (Fin.cons a_1 x) * log (a.f (RR (↑k) (Fin.cons a_1 x))) = 24 / 25 * (source x * log ((PF.next k 0 a).f (RR (↑k) x))) + 1 / 25 * (source x * log ((PF.next k 1 a).f (RR (↑k) x)))
    cases h : x 0 <;> simp [source_cons, RR_cons, h, PF.next] <;> ring

theorem Phi_eq (k : Fin 3) (n) : Phi (QQ n) (log (Bk k)) =
    log (Bk k) * ((n + 1) / 16) - (Op k)^[n] (fun a => log (a.f fun s => Bk k ^ (s % 2))) aStart := by
  rw [← sum_log_RR, Phi]; congr! 4 with x
  --> x : Word n;  a✝ : x ∈ univ  ⊢ Zt (QQ n) (log (Bk ↑k)) x = aStart.f (RR (↑k) x)
  simp only [Zt, exp_nat_mul, exp_log (Bk_pos k), aStart, RR, ← sum_add_distrib, sum_div, QQ]
  --> ⊢ ∑ y, (qq n 0 false y + qq n 0 true y) / 2 * Bk ↑k ^ hammingDist x y = ∑ i, (qq n (0 / 2) (x 0 ^^ Nat.bodd 0) i * Bk ↑k ^ hammingDist x i + qq n (1 / 2) (x 0 ^^ Nat.bodd 1) i * Bk ↑k ^ hammingDist x i) / 2
  congr! 1; /-> a✝ : x✝ ∈ univ  ⊢ (qq n 0 false x✝ + qq n 0 true x✝) / 2 * Bk ↑k ^ hammingDist x x✝ = (qq n (0 / 2) (x 0 ^^ Nat.bodd 0) x✝ * Bk ↑k ^ hammingDist x x✝ + qq n (1 / 2) (x 0 ^^ Nat.bodd 1) x✝ * Bk ↑k ^ hammingDist x x✝) / 2 -/ cases x 0 <;> simp <;> ring

end

end

section -- U.Arith


/-! Fixed-point arithmetic. -/
noncomputable section
open Real Finset Numerics
set_option maxRecDepth 10000

theorem mul_split (a z : ℕ) : a * z = 4294967296 * (a * (z / 4294967296)) + a * (z % 4294967296) := by
  rw [mul_left_comm, ← mul_add, Nat.div_add_mod]
theorem mul_split' (a z : ℕ) : a * z = 4294967296 * (a / 4294967296 * z) + a % 4294967296 * z := by
  rw [← mul_assoc, ← add_mul, Nat.div_add_mod]
def mw (a z : ℕ) : ℕ := a * (z / 4294967296) + a * (z % 4294967296) / 4294967296
theorem mw_eq (a z : ℕ) : mw a z = a * z / 4294967296 := by rw [mw, mul_split a z]; omega
theorem ml_eq : ml = mw := by ext a z; rw [ml, mw_eq, mul_split' a z, mul_split (a % _) z]; /-> a z : ℕ  ⊢ a / 4294967296 * z + a % 4294967296 * (z / 4294967296) + a % 4294967296 * (z % 4294967296) / 4294967296 = (4294967296 * (a / 4294967296 * z) + (4294967296 * (a % 4294967296 * (z / 4294967296)) + a % 4294967296 * (z % 4294967296))) / 4294967296 -/ omega
theorem mw_le (a z : ℕ) : (mw a z : ℝ) ≤ a / 4294967296 * z := by
  grw [mw_eq, Nat.cast_div_le]; push_cast; /-> ⊢ ↑a * ↑z / 4294967296 ≤ ↑a / 4294967296 * ↑z -/ linarith
theorem mw_ge (a z : ℕ) : (a : ℝ) / 4294967296 * z ≤ mw a z + 1 := by
  grw [mw_eq, ← div_up]; push_cast; /-> ⊢ ↑a / 4294967296 * ↑z ≤ ↑a * ↑z / 4294967296 -/ linarith
theorem mh_ap (a z : ℕ) : (mh a z : ℝ) * 2 ^ 64 ≤ a * z ∧ (a : ℝ) * z ≤ (mh a z + 2) * 2 ^ 64 := by
  norm_cast
  --> ⊢ mh a z * 2 ^ 64 ≤ a * z ∧ a * z ≤ (mh a z + 2) * 2 ^ 64
  rw [mh, mul_split' a z, mul_split (a % _) z, mul_split (a / _) z]
  have := Nat.mul_le_mul (a.mod_lt (y := 4294967296) (by simp)).le (z.mod_lt (y := 4294967296) (by simp)).le
  --> this : a % 4294967296 * (z % 4294967296) ≤ 4294967296 * 4294967296  ⊢ (long)
  omega

def Ap (z : ℕ) (x E : ℝ) : Prop := z ≤ x ∧ x ≤ z + E

def rowN (g k b : ℕ) (F : ℕ → ℕ) (s : ℕ) : ℕ :=
  let v := g * ∑ i ∈ range (dg (s / 2)), mw (wd (s / 2) i / 1048576) (F (tgt (wd (s / 2) i) s b))
  if s % 2 = 0 then v else mw (bet k) v

def moreZ (Z : ℕ → ℕ) (i : ℕ) : ℕ := mw (FY i / 32768) (Z (FY i % 32768))

def stepZ (g k b : ℕ) (Z : ℕ → ℕ) (s : ℕ) : ℕ :=
  let o := b * 32768 + s
  let f := FX o
  let h := f / 1073741824 % 4294967296
  let m i := moreZ Z (8 * o + i)
  let v := g * if f < 32768 then Z (f % 32768) else
    if 32768 < f then mw h (Z (f % 32768)) + mw (4294967296 - h) (Z (f / 32768 % 32768)) else
    moreZ Z (8 * o) + m 1 + m 2 + if deg (o % 32768) < 4 then 0 else m 3 + m 4 + m 5 + m 6
  if s / 2 % 2 = 0 then v else mw (bet k % 4294967296) v

def flags (l v : ℕ) : ℕ :=
  (if v < 9 * l then 1 else 0) * 4294967296 + (if v < 11 * l then 1 else 0) * 65536 + if v < 16 * l then 1 else 0

def chkSum (j k : ℕ) (Z : ℕ → ℕ) : ℕ := ∑ s ∈ range nS, (flags (mw k (LO j s) / 4 + 1) (Z (2 * s + 1) / 2) * 65536 +
  if max (2 * (Z (2 * s + 1) / 2)) (Z (2 * s)) < 576460752303423488 then 0 else 1)

def Env (j kap : ℕ) (Z : ℕ → ℕ) : Prop := ∀ s < nS, kap * LO j s ≤ 1073741824 * Z (2 * s + 1)

theorem Env.get {j k s Z} (h : Env j k Z) (hs : s < nS) : (k : ℝ) / 2 ^ 30 * LO j s ≤ Z (2 * s + 1) := by
  have := h s hs
  --> this : k * LO j s ≤ 1073741824 * Z (2 * s + 1)
  rify at this; /-> this : ↑k * ↑(LO j s) ≤ 1073741824 * ↑(Z (2 * s + 1)) -/ linarith

theorem term_lt {S : Finset ℕ} {f : ℕ → ℕ} {c s : ℕ} (h : ∑ s ∈ S, f s < c) (hs : s ∈ S) : f s < c :=
  (single_le_sum (by simp) hs).trans_lt h

theorem Env.boost {j k y Z} (h : Env j k Z) (e : y = chkSum j k Z ∨ y = 9223372036854775808 + 1) :
    Env j (boost k (y / 65536)) Z := by
  intro s hs
  --> s : ℕ;  hs : s < nS  ⊢ Numerics.boost k (y / 65536) * LO j s ≤ 1073741824 * Z (2 * s + 1)
  have a := h s hs
  --> a : k * LO j s ≤ 1073741824 * Z (2 * s + 1)
  have b := term_lt (chkSum j k Z).lt_succ_self (mem_range.2 hs)
  --> b : (flags (mw k (LO j s) / 4 + 1) (Z (2 * s + 1) / 2) * 65536 + if max (2 * (Z (2 * s + 1) / 2)) (Z (2 * s)) < 576460752303423488 then 0 else 1) < (chkSum j k Z).succ
  have c : 8 * (k / 8 * LO j s) ≤ k * LO j s := by grw [← mul_assoc, Nat.mul_div_le]
  replace b : min (flags (mw k (LO j s) / 4 + 1) (Z (2 * s + 1) / 2)) 4294967296 ≤ y / 65536 := by omega
  rw [Numerics.boost, mul_right_comm]
  --> ⊢ (k / 8 * LO j s * if y / 65536 = 0 then 16 else if y / 65536 < 65536 then 11 else if y / 65536 < 4294967296 then 9 else 8) ≤ 1073741824 * Z (2 * s + 1)
  rw [flags, mw_eq] at b
  --> b : min ((if Z (2 * s + 1) / 2 < 9 * (k * LO j s / 4294967296 / 4 + 1) then 1 else 0) * 4294967296 + (if Z (2 * s + 1) / 2 < 11 * (k * LO j s / 4294967296 / 4 + 1) then 1 else 0) * 65536 + if Z (2 * s + 1) / 2 < 16 * (k * LO j s / 4294967296 / 4 + 1) then 1 else 0) 4294967296 ≤ y / 65536
  generalize y / 65536 = x at b ⊢
  --> x : ℕ
  --> b : min ((if Z (2 * s + 1) / 2 < 9 * (k * LO j s / 4294967296 / 4 + 1) then 1 else 0) * 4294967296 + (if Z (2 * s + 1) / 2 < 11 * (k * LO j s / 4294967296 / 4 + 1) then 1 else 0) * 65536 + if Z (2 * s + 1) / 2 < 16 * (k * LO j s / 4294967296 / 4 + 1) then 1 else 0) 4294967296 ≤ x
  --> ⊢ (k / 8 * LO j s * if x = 0 then 16 else if x < 65536 then 11 else if x < 4294967296 then 9 else 8) ≤ 1073741824 * Z (2 * s + 1)
  split_ifs at b ⊢ <;> omega

def Fine (j kap : ℕ) (Z : ℕ → ℕ) : Prop := 0 < kap ∧ ∀ s < nS,
  0 < Z (2 * s) ∧ Z (2 * s + 1) ≤ 2 ^ 63 ∧ (kap : ℝ) / 2 ^ 30 * LO j s ≤ Z (2 * s + 1)

def devC (u v : ℕ) : ℕ :=
  if (u + min u v) / 33554432 = 0 then 2147483648 else min 2147483648 ((max u v - min u v + 1) / ((u + min u v) / 33554432) + 1)
def devZ (a u v : ℕ) : ℕ := (Numerics.slope a + devC u v) * (max u v - min u v + 1)

theorem cast_gap (u v : ℕ) : ((max u v - min u v : ℕ) : ℝ) = |(v : ℝ) - u| := by
  rw [Nat.cast_sub min_le_max, Nat.cast_max, Nat.cast_min, max_sub_min_eq_abs]

theorem devZ_ge {a u v : ℕ} {x y : ℝ} (a0 : 0 < a) (hx : Ap u x 1) (hy : Ap v y 1) (x0 : 0 < x) (y0 : 0 < y)
    (l : y / x ≤ 2 ^ 65) : |1073741824 / (a : ℝ) - 1| * |x - y| + (x - y - y * log (x / y)) ≤ devZ a u v / 2 ^ 25 := by
  have e : |x - y| ≤ (max u v - min u v + 1 : ℕ) := by
    rw [Nat.cast_succ, cast_gap, abs_le]
    --> ⊢ -(|↑v - ↑u| + 1) ≤ x - y ∧ x - y ≤ |↑v - ↑u| + 1
    constructor <;> linarith [hx.1, hx.2, hy.1, hy.2, le_abs_self (v - u : ℝ), neg_abs_le (v - u : ℝ)]
  have s : |1073741824 / (a : ℝ) - 1| ≤ Numerics.slope a / 2 ^ 25 := by
    grw [Numerics.slope, Nat.cast_succ, ← div_up, Nat.cast_mul, cast_gap, div_sub_one (by positivity), abs_div, Nat.abs_cast]
    --> ⊢ |1073741824 - ↑a| / ↑a ≤ |↑1073741824 - ↑a| * ↑33554432 / ↑a / 2 ^ 25
    push_cast; /-> ⊢ |1073741824 - ↑a| / ↑a ≤ |1073741824 - ↑a| * 33554432 / ↑a / 2 ^ 25 -/ linear_combination
  have c : x - y - y * log (x / y) ≤ devC u v / 2 ^ 25 * |x - y| := by
    obtain h | ⟨p, h⟩ : devC u v = 2147483648 ∨ 0 < (u + min u v) / 33554432 ∧
        devC u v = (max u v - min u v + 1) / ((u + min u v) / 33554432) + 1 := by
      unfold devC; /-> ⊢ (if (u + min u v) / 33554432 = 0 then 2147483648 else min 2147483648 (… + 1)) = 2147483648 ∨ 0 < (u + min u v) / 33554432 ∧ (if (u + min u v) / 33554432 = 0 then 2147483648 else min 2147483648 ((max u v - min u v + 1) / ((u + min u v) / 33554432) + 1)) = (max u v - min u v + 1) / ((u + min u v) / 33554432) + 1 -/ split_ifs <;> omega
    · grw [h, psi_le_abs x0 y0 l]; /-> ⊢ 64 * |x - y| ≤ ↑2147483648 / 2 ^ 25 * |x - y| -/ norm_num
    have m : (((u + min u v) / 33554432 : ℕ) : ℝ) * 2 ^ 25 ≤ x + min x y := by
      grw [Nat.cast_div_le, ← hx.1, ← hy.1]; push_cast; /-> ⊢ (↑u + min ↑u ↑v) / 33554432 * 2 ^ 25 ≤ ↑u + min ↑u ↑v -/ linarith
    grw [h, psi_le_sq x0 y0, ← m, Nat.cast_succ, ← div_up, ← e, div_div]
  grw [devZ, Nat.cast_mul, ← e, s, c]; push_cast; /-> ⊢ ↑(Numerics.slope a) / 2 ^ 25 * |x - y| + ↑(devC u v) / 2 ^ 25 * |x - y| ≤ (↑(Numerics.slope a) + ↑(devC u v)) * |x - y| / 2 ^ 25 -/ linarith

def devY (c z : ℕ) : ℕ := c * (z / 65536 % 2147483648) + c * (z % 65536) / 65536 + 1

def devT (p a q u v : ℕ) : ℕ := mw p (devY (Numerics.slope a % 2147483648 + devC u v) ((max u v - min u v + 1) / q + 1))

def dev (p a q u v : ℕ) : ℕ :=
  let r := devT (p / 4294967296) a q (mw (a % 4294967296) u) (v / 4)
  let t := devT (p % 4294967296) a q (mw (a % 4294967296) u) (v / 4) + r
  if t < 33554432 ∧ (max (mw (a % 4294967296) u) (v / 4) - min (mw (a % 4294967296) u) (v / 4) + 1) / q + 1 < 140737488355328 ∧
    0 < u ∧ v < 9223372036854775808 then t * 33554432 + r else 1125899906842624

theorem devT_ge {a q u v : ℕ} (p) (ha : 268435456 ≤ a) (l : (max u v - min u v + 1) / q + 1 < 140737488355328) :
    (p : ℕ) * devZ a u v / q / 2 ^ 48 ≤ (devT p a q u v + 1 : ℝ) := by
  have s : Numerics.slope a < 2147483648 := Nat.succ_lt_succ (Nat.div_lt_of_lt_mul (by omega))
  have y (c z : ℕ) (l : z < 140737488355328) : c * z / 65536 ≤ (devY c z : ℝ) := by
    have : c * z = 65536 * (c * (z / 65536)) + c * (z % 65536) := by rw [mul_left_comm, ← mul_add, Nat.div_add_mod]
    have : c * z ≤ 65536 * devY c z := by rw [devY, Nat.mod_eq_of_lt (by omega)]; /-> ⊢ c * z ≤ 65536 * (c * (z / 65536) + c * (z % 65536) / 65536 + 1) -/ omega
    rify at this; /-> this : ↑c * ↑z ≤ 65536 * ↑(devY c z) -/ linarith only [this]
  grw [devT, ← mw_ge, ← y _ _ l, Nat.cast_succ, ← div_up, Nat.mod_eq_of_lt s, devZ, Nat.cast_mul]
  --> ⊢ ↑p * (↑(Numerics.slope a + devC u v) * ↑(max u v - min u v + 1)) / ↑q / 2 ^ 48 ≤ ↑p / 4294967296 * (↑(Numerics.slope a + devC u v) * (↑(max u v - min u v + 1) / ↑q) / 65536)
  apply le_of_eq; /-> ⊢ ↑p * (↑(Numerics.slope a + devC u v) * ↑(max u v - min u v + 1)) / ↑q / 2 ^ 48 = ↑p / 4294967296 * (↑(Numerics.slope a + devC u v) * (↑(max u v - min u v + 1) / ↑q) / 65536) -/ ring

def devSum (j a q : ℕ) (Z : ℕ → ℕ) : ℕ := ∑ s ∈ range nS, dev (PP j s) a q (Z (2 * s)) (Z (2 * s + 1))

theorem devSum_ge {j a q : ℕ} {Z : ℕ → ℕ} (ha : 268435456 ≤ a ∧ a < 4294967296) (h : devSum j a q Z < 1125899906842624) :
    (∀ s < nS, 0 < Z (2 * s) ∧ Z (2 * s + 1) < 9223372036854775808) ∧ ∀ b,
    ∑ s ∈ range nS, (half b (PP j s) * devZ a (mw a (Z (2 * s))) (Z (2 * s + 1) / 4) / q / 2 ^ 48 : ℝ) ≤
      ((if b = 0 then devSum j a q Z / 33554432 - devSum j a q Z % 33554432 else devSum j a q Z % 33554432) + nS : ℕ) := by
  have c (s m) := (ite_ne_right_iff.1 (term_lt (s := s) h m).ne).1
  --> c : ∀ s ∈ range nS, devT (PP j s % 4294967296) a q (mw (a % 4294967296) (Z (2 * s))) (Z (2 * s + 1) / 4) + devT (PP j s / 4294967296) a q (mw (a % 4294967296) (Z (2 * s))) (Z (2 * s + 1) / 4) < 33554432 ∧ (max (mw (a % 4294967296) (Z (2 * s))) (Z (2 * s + 1) / 4) - min (mw (a % 4294967296) (Z (2 * s))) (Z (2 * s + 1) / 4) + 1) / q + 1 < 140737488355328 ∧ 0 < Z (2 * s) ∧ Z (2 * s + 1) < 9223372036854775808
  let t (b s) := devT (half b (PP j s)) a q (mw a (Z (2 * s))) (Z (2 * s + 1) / 4)
  have e : devSum j a q Z = ∑ s ∈ range nS, ((t 0 s + t 1 s) * 33554432 + t 1 s) :=
    sum_congr rfl fun s m => (if_pos (c s m)).trans (by simp [t, half, Nat.mod_eq_of_lt ha.2])
  rw [Nat.mod_eq_of_lt ha.2] at c
  --> c : ∀ s ∈ range nS, devT (PP j s % 4294967296) a q (mw a (Z (2 * s))) (Z (2 * s + 1) / 4) + devT (PP j s / 4294967296) a q (mw a (Z (2 * s))) (Z (2 * s + 1) / 4) < 33554432 ∧ (max (mw a (Z (2 * s))) (Z (2 * s + 1) / 4) - min (mw a (Z (2 * s))) (Z (2 * s + 1) / 4) + 1) / q + 1 < 140737488355328 ∧ …
  refine ⟨fun s l => (c s (mem_range.2 l)).2.2, fun b => (sum_le_sum fun s m => devT_ge _ ha.1 (c s m).2.1).trans ?_⟩
  --> b : ℕ
  --> ⊢ ∑ i ∈ range nS, (↑(devT (half b (PP j i)) a q (mw a (Z (2 * i))) (Z (2 * i + 1) / 4)) + 1) ≤ …
  show ∑ s ∈ range nS, (t b s + 1 : ℝ) ≤ _
  --> ⊢ ∑ s ∈ range nS, (↑(t b s) + 1) ≤ …
  simp only [← Nat.cast_add_one, ← Nat.cast_sum, Nat.cast_le]
  --> ⊢ ∑ x ∈ range nS, (t b x + 1) ≤ … + nS
  simp only [sum_add_distrib, ← sum_mul, sum_const, card_range, smul_eq_mul] at e ⊢
  --> e : devSum j a q Z = (∑ x ∈ range nS, t 0 x + ∑ x ∈ range nS, t 1 x) * 33554432 + ∑ x ∈ range nS, t 1 x
  --> ⊢ ∑ x ∈ range nS, t b x + nS * 1 ≤ …
  have : ∑ s ∈ range nS, t 1 s < 33554432 := by omega
  rw [e, Nat.mul_add_mod_of_lt this]
  --> ⊢ ∑ x ∈ range nS, t b x + nS * 1 ≤ (if b = 0 then ((∑ x ∈ range nS, t 0 x + ∑ x ∈ range nS, t 1 x) * 33554432 + ∑ x ∈ range nS, t 1 x) / 33554432 - ∑ s ∈ range nS, t 1 s else ∑ s ∈ range nS, t 1 s) + nS
  split_ifs with z
  --> z : b = 0  ⊢ ∑ x ∈ range nS, t b x + nS * 1 ≤ … - ∑ x ∈ range nS, t 1 x + nS
  · rw [z]; /-> ⊢ ∑ x ∈ range nS, t 0 x + nS * 1 ≤ … -/ omega
  --> z : ¬b = 0  ⊢ ∑ x ∈ range nS, t b x + nS * 1 ≤ ∑ x ∈ range nS, t 1 x + nS
  · rw [show t b = t 1 by simp [t, half, z]]; /-> ⊢ ∑ x ∈ range nS, t 1 x + nS * 1 ≤ ∑ x ∈ range nS, t 1 x + nS -/ omega

variable [H : Fact Facts]

theorem ki_le {e s} (h : e < 2 * nA) (hs : s < nS) : (ki e : ℝ) / 4294967296 * LO (nx e) s ≤ TL (bet 1) e s :=
  (mw_ge ..).trans (by rw [← ml_eq]; /-> ⊢ ↑(ml (ki e) (LO (nx e) s)) + 1 ≤ ↑(TL (bet 1) e s) -/ exact_mod_cast ((fEdge0 e h).2.2 s hs).1)

theorem fEdge (e) (h : e < 2 * nA) : 0 < kk e ∧ 1.000001 * kk e * ps (nx e) * 4294967296 ≤ kp e * ps (e / 2) ∧ ∀ s < nS,
    LO (nx e) s ≤ kk e * TL (bet 1) e s ∧ CB e s ≤ 2 ^ 30 / pb (e % 2) * half (e % 2) (PP (e / 2) s) := by
  obtain ⟨a, b, c⟩ := fEdge0 e h
  --> a : 0 < ki e;  b : 1.000001 * kk e * ps (nx e) * 4294967296 ≤ ↑(kp e) * ps (e / 2)
  --> c : ∀ s < nS, ml (ki e) (LO (nx e) s) < TL (bet 1) e s ∧ CB e s ≤ (if e % 2 = 0 then 1118481066 else 25 * 1073741824) * half (e % 2) (PP (e / 2) s)
  refine ⟨by simpa [kk], b, fun s l => ⟨?_, ?_⟩⟩
  --> s : ℕ;  l : s < nS  ⊢ ↑(LO (nx e) s) ≤ kk e * ↑(TL (bet 1) e s)
  · grw [kk, ← ki_le h l]; apply le_of_eq; /-> ⊢ ↑(LO (nx e) s) = 4294967296 / ↑(ki e) * (↑(ki e) / 4294967296 * ↑(LO (nx e) s)) -/ field
  --> s : ℕ;  l : s < nS  ⊢ ↑(CB e s) ≤ 2 ^ 30 / pb (e % 2) * ↑(half (e % 2) (PP (e / 2) s))
  · grw [(c s l).2, Nat.cast_mul]; gcongr; unfold pb; /-> ⊢ ↑(if e % 2 = 0 then 1118481066 else 25 * 1073741824) ≤ 2 ^ 30 / if e % 2 = 0 then 24 / 25 else 1 / 25 -/ split_ifs <;> norm_num

theorem fSup (j) (h : j < nA) (s) (hs : s < nS) :
    ∑ b ∈ range 2, pb b * CB (2 * j + b) s ≤ PW j s ∨ 1 ≤ ps j * PW j s * LO j s :=
  (fSup0 j h s hs).imp_left fun h => by
    --> ⊢ ∑ b ∈ range 2, pb b * ↑(CB (2 * j + b) s) ≤ ↑(PW j s)
    have : 24 * CB (2 * j) s + CB (2 * j + 1) s ≤ 25 * PW j s := by omega
    rify at this; rw [sum_pb, add_zero]; /-> this : 24 * ↑(CB (2 * j) s) + ↑(CB (2 * j + 1) s) ≤ 25 * ↑(PW j s)  ⊢ 24 / 25 * ↑(CB (2 * j) s) + 1 / 25 * ↑(CB (2 * j + 1) s) ≤ ↑(PW j s) -/ linarith only [this]

theorem fLo (j) (h : j < nA) (k) (hk : k < 3) (s) (hs : s < nS) : LO j s / 2 < V k j s := (fLo0 j h k hk s hs).1

theorem rowN_ap (g : ℕ) (k : Fin 3) (b F) {s} (hs : s < nS) :
    Ap (rowN g k b F s) (g * TT k b (fun s => F s) s) (7 * g + 1) := by
  have ⟨p, q⟩ : Ap (∑ i ∈ range (dg (s / 2)), mw (wd (s / 2) i / 1048576) (F (tgt (wd (s / 2) i) s b)))
      (∑ i ∈ range (dg (s / 2)), hh (wd (s / 2) i) * F (tgt (wd (s / 2) i) s b)) 7 := by
    rw [Ap, Nat.cast_sum]
    --> ⊢ ∑ x ∈ range (dg (s / 2)), ↑(mw (wd (s / 2) x / 1048576) (F (tgt (wd (s / 2) x) s b))) ≤ ∑ i ∈ range (dg (s / 2)), … ∧ ∑ i ∈ range (dg (s / 2)), hh (wd (s / 2) i) * ↑(F (tgt (wd (s / 2) i) s b)) ≤ ∑ x ∈ range (dg (s / 2)), ↑(mw (wd (s / 2) x / 1048576) (F (tgt (wd (s / 2) x) s b))) + 7
    refine ⟨sum_le_sum fun _ _ => mw_le .., (sum_le_sum fun _ _ => mw_ge ..).trans ?_⟩
    --> ⊢ ∑ i ∈ range (dg (s / 2)), (↑(mw (wd (s / 2) i / 1048576) (F (tgt (wd (s / 2) i) s b))) + 1) ≤ …
    simpa [sum_add_distrib] using Nat.le_of_lt_succ (fDeg (half_lt hs)).1
  have b1 : Bk k ≤ 1 := by grw [Bk, (bet_le k).2.2.2]; /-> ⊢ ↑4294967296 / 4294967296 ≤ 1 -/ simp
  have b0 := Bk_nonneg k
  --> b0 : 0 ≤ Bk ↑k
  rcases s.mod_two_eq_zero_or_one with h | h <;> simp only [rowN, TT, h, one_ne_zero, if_true, if_false]
  --> h : s % 2 = 0
  --> ⊢ Ap (g * ∑ i ∈ range (dg (s / 2)), mw (wd (s / 2) i / 1048576) (F (tgt (wd (s / 2) i) s b))) (↑g * (Bk ↑k ^ 0 * ∑ x ∈ range (dg (s / 2)), hh (wd (s / 2) x) * ↑(F (tgt (wd (s / 2) x) s b)))) (7 * ↑g + 1)
  · exact ⟨by grw [← p, Nat.cast_mul]; linarith, by grw [q, Nat.cast_mul]; /-> ⊢ ↑g * (Bk ↑k ^ 0 * (↑(∑ i ∈ range (dg (s / 2)), …) + 7)) ≤ ↑g * ↑(∑ i ∈ range (dg (s / 2)), mw (wd (s / 2) i / 1048576) (F (tgt (wd (s / 2) i) s b))) + (7 * ↑g + 1) -/ linarith⟩
  --> h : s % 2 = 1
  --> ⊢ Ap (mw (bet ↑k) (g * ∑ i ∈ range (dg (s / 2)), mw (wd (s / 2) i / 1048576) (F (tgt (wd (s / 2) i) s b)))) (↑g * (Bk ↑k ^ 1 * ∑ x ∈ range (dg (s / 2)), hh (wd (s / 2) x) * ↑(F (tgt (wd (s / 2) x) s b)))) (7 * ↑g + 1)
  constructor
  --> ⊢ ↑(mw (bet ↑k) (g * ∑ i ∈ range (dg (s / 2)), mw (wd (s / 2) i / 1048576) (F (tgt (wd (s / 2) i) s b)))) ≤ ↑g * (Bk ↑k ^ 1 * ∑ x ∈ range (dg (s / 2)), hh (wd (s / 2) x) * ↑(F (tgt (wd (s / 2) x) s b)))
  · grw [← p, mw_le, ← Bk, Nat.cast_mul]; /-> ⊢ Bk ↑k * (↑g * ↑(∑ i ∈ range (dg (s / 2)), …)) ≤ ↑g * (Bk ↑k ^ 1 * ↑(∑ i ∈ range (dg (s / 2)), mw (wd (s / 2) i / 1048576) (F (tgt (wd (s / 2) i) s b)))) -/ linarith
  --> ⊢ ↑g * … ≤ ↑(mw (bet ↑k) (g * ∑ i ∈ range (dg (s / 2)), mw (wd (s / 2) i / 1048576) (F (tgt (wd (s / 2) i) s b)))) + (7 * ↑g + 1)
  · grw [q, add_left_comm, ← mw_ge, ← Bk, Nat.cast_mul]; /-> ⊢ ↑g * (Bk ↑k ^ 1 * (↑(∑ i ∈ range (dg (s / 2)), …) + 7)) ≤ 7 * ↑g + Bk ↑k * (↑g * ↑(∑ i ∈ range (dg (s / 2)), mw (wd (s / 2) i / 1048576) (F (tgt (wd (s / 2) i) s b)))) -/ nlinarith only [b1, g.cast_nonneg (α := ℝ)]

theorem TL_le (k : Fin 3) (e) {s} (hs : s < nS) : TL (bet 1) e s ≤ TT k (e % 2) (fun s => LO (e / 2) s) s := by
  rw [show TL (bet 1) e s = rowN 1 1 (e % 2) (LO (e / 2)) s by rw [TL, ml_eq]; rfl]
  --> ⊢ ↑(rowN 1 1 (e % 2) (LO (e / 2)) s) ≤ TT (↑k) (e % 2) (fun s => ↑(LO (e / 2) s)) s
  refine (rowN_ap 1 1 _ _ hs).1.trans ?_
  --> ⊢ ↑1 * TT (↑1) (e % 2) (fun s => ↑(LO (e / 2) s)) s ≤ TT (↑k) (e % 2) (fun s => ↑(LO (e / 2) s)) s
  simp only [Nat.cast_one, one_mul, TT, Bk, hh]; gcongr; /-> ⊢ bet ↑1 ≤ bet ↑k -/ exact (bet_le k).2.1

def uE (k e s : ℕ) : ℝ := om k e / 144115188075855872 * TT k (e % 2) (fun s => V k (e / 2) s) s

theorem wide_ap (o r : ℕ) : Ap (mw (o / 33554432) r + mw (o % 33554432) (r / 33554432)) (o / 2 ^ 57 * r) 3 := by
  generalize h : mw _ _ + _ = x
  --> x : ℕ;  h : mw (o / 33554432) r + mw (o % 33554432) (r / 33554432) = x  ⊢ Ap x (↑o / 2 ^ 57 * ↑r) 3
  suffices x * 2 ^ 57 ≤ o * r ∧ o * r ≤ (x + 3) * 2 ^ 57 by rify at this; /-> this : ↑x * 2 ^ 57 ≤ ↑o * ↑r ∧ ↑o * ↑r ≤ (↑x + 3) * 2 ^ 57 -/ constructor <;> linarith only [this]
  have b (c) : c * r = 33554432 * (c * (r / 33554432)) + c * (r % 33554432) := by rw [mul_left_comm, ← mul_add, Nat.div_add_mod]
  have := Nat.mul_le_mul (o.mod_lt (y := 33554432) (by simp)).le (r.mod_lt (y := 33554432) (by simp)).le
  --> this : o % 33554432 * (r % 33554432) ≤ 33554432 * 33554432
  rw [mw_eq, mw_eq] at h
  --> h : o / 33554432 * r / 4294967296 + o % 33554432 * (r / 33554432) / 4294967296 = x
  rewrite [← o.div_add_mod 33554432, add_mul, mul_assoc, b (o % _)]; /-> ⊢ x * 2 ^ 57 ≤ 33554432 * (o / 33554432 * r) + (33554432 * (o % 33554432 * (r / 33554432)) + o % 33554432 * (r % 33554432)) ∧ 33554432 * (o / 33554432 * r) + (33554432 * (o % 33554432 * (r / 33554432)) + o % 33554432 * (r % 33554432)) ≤ (x + 3) * 2 ^ 57 -/ omega

theorem RU_ap (k : Fin 3) {e s} (he : e < 2 * nA) (hs : s < nS) : Ap (RU k e s) (uE k e s) (slop k e) := by
  let r := rowN 1 k (e % 2) (V k (e / 2)) s
  rewrite [show RU k e s = mw (om k e / 33554432) r + mw (om k e % 33554432) (r / 33554432) by rewrite [RU, ml_eq]; rfl, uE, slop]
  --> ⊢ Ap (mw (om (↑k) e / 33554432) r + mw (om (↑k) e % 33554432) (r / 33554432)) (↑(om (↑k) e) / 144115188075855872 * TT (↑k) (e % 2) (fun s => ↑(V (↑k) (e / 2) s)) s) ↑(om (↑k) e / 18014398509481984 + 4)
  obtain ⟨p, q⟩ := rowN_ap 1 k (e % 2) (V k (e / 2)) hs
  --> p : ↑(rowN 1 (↑k) (e % 2) (V (↑k) (e / 2)) s) ≤ ↑1 * TT (↑k) (e % 2) (fun s => ↑(V (↑k) (e / 2) s)) s
  --> q : ↑1 * TT (↑k) (e % 2) (fun s => ↑(V (↑k) (e / 2) s)) s ≤ ↑(rowN 1 (↑k) (e % 2) (V (↑k) (e / 2)) s) + (7 * ↑1 + 1)
  obtain ⟨a, b⟩ := wide_ap (om k e) r
  --> a : ↑(mw (om (↑k) e / 33554432) r + mw (om (↑k) e % 33554432) (r / 33554432)) ≤ ↑(om (↑k) e) / 2 ^ 57 * ↑r
  --> b : ↑(om (↑k) e) / 2 ^ 57 * ↑r ≤ ↑(mw (om (↑k) e / 33554432) r + mw (om (↑k) e % 33554432) (r / 33554432)) + 3
  have := div_up (om k e) 18014398509481984
  --> this : ↑(om (↑k) e) / ↑18014398509481984 ≤ ↑(om (↑k) e / 18014398509481984) + 1
  push_cast [r] at a b this
  --> this : ↑(om (↑k) e) / 18014398509481984 ≤ ↑(om (↑k) e / 18014398509481984) + 1
  --> a : ↑(mw (om (↑k) e / 33554432) (rowN 1 (↑k) (e % 2) (V (↑k) (e / 2)) s)) + ↑(mw (om (↑k) e % 33554432) (rowN 1 (↑k) (e % 2) (V (↑k) (e / 2)) s / 33554432)) ≤ ↑(om (↑k) e) / 2 ^ 57 * ↑(rowN 1 (↑k) (e % 2) (V (↑k) (e / 2)) s)
  --> b : ↑(om (↑k) e) / 2 ^ 57 * ↑(rowN 1 (↑k) (e % 2) (V (↑k) (e / 2)) s) ≤ ↑(mw (om (↑k) e / 33554432) (rowN 1 (↑k) (e % 2) (V (↑k) (e / 2)) s)) + ↑(mw (om (↑k) e % 33554432) (rowN 1 (↑k) (e % 2) (V (↑k) (e / 2)) s / 33554432)) + 3
  unfold r
  --> ⊢ Ap (mw (om (↑k) e / 33554432) (rowN 1 (↑k) (e % 2) (V (↑k) (e / 2)) s) + mw (om (↑k) e % 33554432) (rowN 1 (↑k) (e % 2) (V (↑k) (e / 2)) s / 33554432)) … …
  rw [Nat.cast_one, one_mul] at p q
  --> p : ↑(rowN 1 (↑k) (e % 2) (V (↑k) (e / 2)) s) ≤ TT (↑k) (e % 2) (fun s => ↑(V (↑k) (e / 2) s)) s
  --> q : TT (↑k) (e % 2) (fun s => ↑(V (↑k) (e / 2) s)) s ≤ ↑(rowN 1 (↑k) (e % 2) (V (↑k) (e / 2)) s) + (7 * 1 + 1)
  exact ⟨by grw [← p]; push_cast; linarith, by grw [q]; push_cast; /-> ⊢ ↑(om (↑k) e) / 144115188075855872 * (↑… + (7 * 1 + 1)) ≤ ↑(mw (om (↑k) e / 33554432) (rowN 1 (↑k) (e % 2) (V (↑k) (e / 2)) s)) + ↑(mw (om (↑k) e % 33554432) …) + (↑(om (↑k) e / 18014398509481984) + 4) -/ linarith⟩

theorem FX_spec (Z : ℕ → ℕ) {x f n : ℕ} (h : f = if n = 1 then FY (8 * x) % 32768 else if n = 2 ∧ FY (8 * x) < 140737488355328 then
      (FY (8 * x) / 32768 + 4294967296) * 1073741824 + FY (8 * x + 1) % 32768 * 32768 + FY (8 * x) % 32768 else 32768)
    (d : n < 8) (e : ∑ i ∈ range n, FY (8 * x + i) / 32768 = 4294967296) (z : ∀ i < 8, n ≤ i → FY (8 * x + i) = 0) :
    let m i := moreZ Z (8 * x + i)
    (if f < 32768 then Z (f % 32768) else if 32768 < f then mw (f / 1073741824 % 4294967296) (Z (f % 32768)) +
      mw (4294967296 - f / 1073741824 % 4294967296) (Z (f / 32768 % 32768)) else
      moreZ Z (8 * x) + m 1 + m 2 + if n < 4 then 0 else m 3 + m 4 + m 5 + m 6) = ∑ i ∈ range n, m i := by
  intro m
  --> m : ℕ → ℕ
  --> ⊢ (if f < 32768 then Z (f % 32768) else if 32768 < f then mw (f / 1073741824 % 4294967296) (Z (f % 32768)) + mw (4294967296 - f / 1073741824 % 4294967296) (Z (f / 32768 % 32768)) else moreZ Z (8 * x) + m 1 + m 2 + if n < 4 then 0 else m 3 + m 4 + m 5 + m 6) = ∑ i ∈ range n, m i
  split_ifs at h with a b
  --> a : n = 1;  h : f = FY (8 * x) % 32768
  · simp only [a, sum_range_one, m, moreZ, add_zero] at e ⊢
    --> e : FY (8 * x) / 32768 = 4294967296  ⊢ (long)
    rw [if_pos (by omega)]; /-> ⊢ Z (f % 32768) = mw (FY (8 * x) / 32768) (Z (FY (8 * x) % 32768)) -/ simp [h, e, mw_eq]
  --> a : ¬n = 1;  b : n = 2 ∧ FY (8 * x) < 140737488355328
  --> h : f = (FY (8 * x) / 32768 + 4294967296) * 1073741824 + FY (8 * x + 1) % 32768 * 32768 + FY (8 * x) % 32768
  · simp only [b.1, sum_range_succ, sum_range_zero, zero_add, add_zero, m, moreZ] at e ⊢
    --> e : FY (8 * x) / 32768 + FY (8 * x + 1) / 32768 = 4294967296  ⊢ (long)
    rw [if_neg (by omega), if_pos (by omega),
      show f / 32768 = (FY (8 * x) / 32768 + 4294967296) * 32768 + FY (8 * x + 1) % 32768 by omega,
      show f / 1073741824 = FY (8 * x) / 32768 + 4294967296 by omega]
    --> ⊢ mw ((FY (8 * x) / 32768 + 4294967296) % 4294967296) (Z (f % 32768)) + mw (4294967296 - (FY (8 * x) / 32768 + 4294967296) % 4294967296) (Z (((FY (8 * x) / 32768 + 4294967296) * 32768 + FY (8 * x + 1) % 32768) % 32768)) = mw (FY (8 * x) / 32768) (Z (FY (8 * x) % 32768)) + mw (FY (8 * x + 1) / 32768) (Z (FY (8 * x + 1) % 32768))
    refine congrArg₂ _ (congrArg₂ _ ?_ (congrArg _ ?_)) (congrArg₂ _ ?_ (congrArg _ ?_)) <;> omega
  --> a : ¬n = 1;  b : ¬(n = 2 ∧ FY (8 * x) < 140737488355328);  h : f = 32768
  · have (i) (a : i < 8) (b : n ≤ i) : m i = 0 := by simp [m, moreZ, z i a b, mw_eq]
    rw [if_neg (by omega), if_neg (by omega), show moreZ Z (8 * x) = m 0 by simp only [m, add_zero]]
    --> ⊢ (m 0 + m 1 + m 2 + if n < 4 then 0 else m 3 + m 4 + m 5 + m 6) = ∑ i ∈ range n, m i
    clear_value m; clear e z h b
    interval_cases n <;> simp [sum_range_succ, this, add_assoc]

theorem stepZ_eq (g) (k : Fin 3) (Z) {b s c} (hb : b < 2) (hs : s < nS) (hc : c < 2) :
    stepZ g k b Z (2 * s + c) = rowN g k b (fun s => Z (2 * s + c)) s := by
  obtain ⟨d, e⟩ := fDeg (half_lt hs)
  --> d : dg (s / 2) < 8;  e : ∑ i ∈ range (dg (s / 2)), wd (s / 2) i / 1048576 = 4294967296
  have n := fPos.1
  --> n : nS < 16384
  have p : (2 * s + c) / 2 = s := by omega
  have q (x) : src x b (2 * s + c) = 2 * tgt x s b + c := by unfold src tgt; /-> ⊢ 2 * (2 * (x % 1048576 / 2) + (x + (2 * s + c) / 2 + b) % 2) + (2 * s + c) % 2 = 2 * (2 * (x % 1048576 / 2) + (x + s + b) % 2) + c -/ omega
  have l (i) (hi : i < dg (s / 2)) : 2 * tgt (wd (s / 2) i) s b + c < 32768 := by have := tgt_lt hs hi b; /-> this : tgt (wd (s / 2) i) s b < nS -/ omega
  have o : (b * 32768 + (2 * s + c)) / 32768 = b ∧ (b * 32768 + (2 * s + c)) % 32768 = 2 * s + c ∧ 2 * s + c < 2 * nS := by omega
  have D : deg (2 * s + c) = dg (s / 2) := by rw [deg, p, dg]
  unfold stepZ
  generalize b * 32768 + (2 * s + c) = x at o
  --> x : ℕ;  o : x / 32768 = b ∧ x % 32768 = 2 * s + c ∧ 2 * s + c < 2 * nS
  --> ⊢ (have o := x; have f := FX o; have h := f / 1073741824 % 4294967296; have m := fun i => moreZ Z (8 * o + i); have v := g * if f < 32768 then Z (f % 32768) else if 32768 < f then mw h (Z (f % 32768)) + mw (4294967296 - h) (Z (f / 32768 % 32768)) else moreZ Z (8 * o) + m 1 + m 2 + if deg (o % 32768) < 4 then 0 else m 3 + m 4 + m 5 + m 6; if (2 * s + c) / 2 % 2 = 0 then v else mw (bet ↑k % 4294967296) v) = …
  have y (i) (l : i < 8) : FY (8 * x + i) =
      if i < dg (s / 2) then wd (s / 2) i / 1048576 * 32768 + (2 * tgt (wd (s / 2) i) s b + c) else 0 := by
    rw [FY, show (8 * x + i) / 8 = x by omega, show (8 * x + i) % 8 = i by omega, o.1, o.2.1, entry, D, p, q, ← wd]
    --> ⊢ (if 2 * s + c < 2 * nS ∧ i < dg (s / 2) then … else 0) = if i < dg (s / 2) then wd (s / 2) i / 1048576 * 32768 + (2 * tgt (wd (s / 2) i) s b + c) else 0
    exact if_congr (and_iff_right o.2.2) rfl rfl
  simp only [rowN, p, o, D, Nat.mod_eq_of_lt (show bet k < 4294967296 from (bet_le k).2.2.1.trans_lt fBas.2.2.2.2.2)]
  refine congrArg (fun v => if s % 2 = 0 then g * v else mw (bet k) (g * v)) ?_
  have z (i) (m : i ∈ range (dg (s / 2))) :
      wd (s / 2) i / 1048576 = FY (8 * x + i) / 32768 ∧ 2 * tgt (wd (s / 2) i) s b + c = FY (8 * x + i) % 32768 := by
    rw [mem_range] at m
    --> m : i < dg (s / 2)
    have := l i m
    --> this : 2 * tgt (wd (s / 2) i) s b + c < 32768
    rw [y i (by omega), if_pos m]; /-> ⊢ wd (s / 2) i / 1048576 = (wd (s / 2) i / 1048576 * 32768 + (2 * tgt (wd (s / 2) i) s b + c)) / 32768 ∧ 2 * tgt (wd (s / 2) i) s b + c = (wd (s / 2) i / 1048576 * 32768 + (2 * tgt (wd (s / 2) i) s b + c)) % 32768 -/ omega
  rw [sum_congr rfl fun i m => (z i m).1] at e
  --> e : ∑ i ∈ range (dg (s / 2)), FY (8 * x + i) / 32768 = 4294967296  ⊢ (long)
  rw [sum_congr rfl (g := fun i => moreZ Z (8 * x + i)) fun i m => by rw [(z i m).1, (z i m).2, moreZ]]
  exact FX_spec Z (by simp only [FX, o, D, if_true]) d e fun i a b => by rw [y i a, if_neg b.not_gt]

theorem stepZ_ap (g) (k : Fin 3) (Z) {b s c} (hb : b < 2) (hs : s < nS) (hc : c < 2) :
    Ap (stepZ g k b Z (2 * s + c)) (g * TT k b (fun s => Z (2 * s + c)) s) (7 * g + 1 : ℕ) := by
  rw [stepZ_eq _ _ _ hb hs hc]; push_cast; /-> ⊢ Ap (rowN g (↑k) b (fun s => Z (2 * s + c)) s) (↑g * TT (↑k) b (fun s => ↑(Z (2 * s + c))) s) (7 * ↑g + 1) -/ exact rowN_ap g k b _ hs

theorem Env.step {j kap Z b g} (h : Env j kap Z) (k : Fin 3) (hj : j < nA) (hb : b < 2) (hg : g ≤ 16) :
    Env (nx (2 * j + b)) (inherit g kap (2 * j + b)) (stepZ g k b Z) := by
  intro s hs
  --> s : ℕ;  hs : s < nS
  --> ⊢ inherit g kap (2 * j + b) * LO (nx (2 * j + b)) s ≤ 1073741824 * stepZ g (↑k) b Z (2 * s + 1)
  have a := (stepZ_ap g k Z hb hs one_lt_two).2
  --> a : ↑g * TT (↑k) b (fun s => ↑(Z (2 * s + 1))) s ≤ ↑(stepZ g (↑k) b Z (2 * s + 1)) + ↑(7 * g + 1)
  generalize hx : 2 * j + b = e
  --> e : ℕ;  hx : 2 * j + b = e
  --> ⊢ inherit g kap e * LO (nx e) s ≤ 1073741824 * stepZ g (↑k) b Z (2 * s + 1)
  obtain ⟨rfl, rfl, he⟩ : j = e / 2 ∧ b = e % 2 ∧ e < 2 * nA := by omega
  --> ⊢ inherit g kap e * LO (nx e) s ≤ 1073741824 * stepZ g (↑k) (e % 2) Z (2 * s + 1)
  have m (c : ℝ) (v : ℕ → ℝ) : TT k (e % 2) (fun s => c * v s) s = c * TT k (e % 2) v s := by
    simp only [TT, mul_sum, mul_left_comm]
  grw [← TT_mono (fun s => h.get) hs, m, ← TL_le k e hs, ← ki_le he hs, show 7 * g + 1 ≤ 128 by omega] at a
  --> a : ↑g * (↑kap / 2 ^ 30 * (↑(ki e) / 4294967296 * ↑(LO (nx e) s))) ≤ ↑(stepZ g (↑k) (e % 2) Z (2 * s + 1)) + ↑128
  have c := (Nat.div_lt_iff_lt_mul ((fPos.2 _ (gI.lt e he)).2 s hs).1).1 (fLo0 _ (gI.lt e he) k k.2 s hs).2.2
  --> c : 137438953472 < ke (nx e) * LO (nx e) s
  rw [inherit, Nat.sub_mul, Nat.sub_le_iff_le_add, ml_eq]
  --> ⊢ mw (ki e) (g * kap) * LO (nx e) s ≤ 1073741824 * stepZ g (↑k) (e % 2) Z (2 * s + 1) + ke (nx e) * LO (nx e) s
  grw [← c, ← Nat.cast_le (α := ℝ), Nat.cast_mul, mw_le]
  --> ⊢ ↑(ki e) / 4294967296 * ↑(g * kap) * ↑(LO (nx e) s) ≤ ↑(… + 137438953472)
  push_cast at a ⊢; /-> a : ↑g * (↑kap / 2 ^ 30 * (↑(ki e) / 4294967296 * ↑(LO (nx e) s))) ≤ ↑(stepZ g (↑k) (e % 2) Z (2 * s + 1)) + 128  ⊢ ↑(ki e) / 4294967296 * (↑g * ↑kap) * ↑(LO (nx e) s) ≤ 1073741824 * ↑(stepZ g (↑k) (e % 2) Z (2 * s + 1)) + 137438953472 -/ linarith only [a]

theorem TP_ge (k : Fin 3) (b j) {s} (hs : s < nS) : ∑ r ∈ range nS, TT k b (dl s) r * PW j r ≤
    ∑ i ∈ range (cp (s / 2 + 1) - cp (s / 2)), (TP b j s (cp (s / 2) + i) : ℝ) := by
  let G (r e) := Bk k ^ ((ew e + s + b) % 2) * (hh (ew e) * PW j (2 * r + (ew e + s + b) % 2))
  refine le_trans (le_of_eq ?_) (sum_le_sum (f := fun i => G (es (ci (cp (s / 2) + i))) (ci (cp (s / 2) + i))) fun i _ => ?_)
  --> ⊢ … = ∑ i ∈ range (cp (s / 2 + 1) - cp (s / 2)), G (es (ci (cp (s / 2) + i))) (ci (cp (s / 2) + i))
  · rw [gC.one (half_lt hs) fun e => G (es e) e, gR.tot' fun r e => if ew e % 1048576 / 2 = s / 2 then G r e else 0,
      nS, sum_range_two_mul]
    --> ⊢ ∑ j_1 ∈ range nH, (TT (↑k) b (dl s) (2 * j_1) * ↑(PW j (2 * j_1)) + TT (↑k) b (dl s) (2 * j_1 + 1) * ↑(PW j (2 * j_1 + 1))) = ∑ j ∈ range nH, ∑ i ∈ range (rp (j + 1) - rp j), if ew (rp j + i) % 1048576 / 2 = s / 2 then G j (rp j + i) else 0
    refine sum_congr rfl fun r _ => ?_
    --> r : ℕ;  x✝ : r ∈ range nH
    --> ⊢ TT (↑k) b (dl s) (2 * r) * ↑(PW j (2 * r)) + TT (↑k) b (dl s) (2 * r + 1) * ↑(PW j (2 * r + 1)) = ∑ i ∈ range (rp (r + 1) - rp r), if ew (rp r + i) % 1048576 / 2 = s / 2 then G r (rp r + i) else 0
    simp only [TT, show (2 * r + 1) / 2 = r by omega, show 2 * r / 2 = r by omega, mul_sum, sum_mul, ← sum_add_distrib]
    --> ⊢ ∑ x ∈ range (dg r), (Bk ↑k ^ (2 * r % 2) * (hh (wd r x) * dl s (tgt (wd r x) (2 * r) b)) * ↑(PW j (2 * r)) + Bk ↑k ^ ((2 * r + 1) % 2) * (hh (wd r x) * dl s (tgt (wd r x) (2 * r + 1) b)) * ↑(PW j (2 * r + 1))) = …
    refine sum_congr rfl fun i _ => ?_
    --> i : ℕ;  x✝ : i ∈ range (rp (r + 1) - rp r)
    --> ⊢ Bk ↑k ^ (2 * r % 2) * (hh (wd r i) * dl s (tgt (wd r i) (2 * r) b)) * ↑(PW j (2 * r)) + Bk ↑k ^ ((2 * r + 1) % 2) * (hh (wd r i) * dl s (tgt (wd r i) (2 * r + 1) b)) * ↑(PW j (2 * r + 1)) = …
    have (x c : ℕ) : tgt x c b = s ↔ x % 1048576 / 2 = s / 2 ∧ (x + s + b) % 2 = c % 2 := by unfold tgt; /-> ⊢ 2 * (x % 1048576 / 2) + (x + c + b) % 2 = s ↔ x % 1048576 / 2 = s / 2 ∧ (x + s + b) % 2 = c % 2 -/ omega
    simp only [G, dl, this, wd]
    rcases (ew (rp r + i) + s + b).mod_two_eq_zero_or_one with h | h <;> simp [h, mul_assoc]
  --> i : ℕ;  x✝ : i ∈ range (cp (s / 2 + 1) - cp (s / 2))
  --> ⊢ G (es (ci (cp (s / 2) + i))) (ci (cp (s / 2) + i)) ≤ ↑(TP b j s (cp (s / 2) + i))
  · simp only [TP, G, CW, CS, ml_eq, hh]
    --> ⊢ Bk ↑k ^ ((ew (ci (cp (s / 2) + i)) + s + b) % 2) * (↑(ew (ci (cp (s / 2) + i)) / 1048576) / 4294967296 * ↑(PW j (2 * es (ci (cp (s / 2) + i)) + (ew (ci (cp (s / 2) + i)) + s + b) % 2))) ≤ ↑(mw (if (ew (ci (cp (s / 2) + i)) + s + b) % 2 = 0 then 4294967296 else bet 2) (mw (ew (ci (cp (s / 2) + i)) / 1048576) (PW j (2 * es (ci (cp (s / 2) + i)) + (ew (ci (cp (s / 2) + i)) + s + b) % 2)) + 1) + 1)
    grw [Nat.cast_succ, ← mw_ge, Nat.cast_succ, ← mw_ge]
    --> ⊢ … ≤ ↑… / 4294967296 * (↑… / 4294967296 * ↑…)
    gcongr
    --> ⊢ Bk ↑k ^ ((ew (ci (cp (s / 2) + i)) + s + b) % 2) ≤ ↑(if (ew (ci (cp (s / 2) + i)) + s + b) % 2 = 0 then 4294967296 else bet 2) / 4294967296
    rcases (ew (ci (cp (s / 2) + i)) + s + b).mod_two_eq_zero_or_one with h | h <;> simp [h]
    --> h : (ew (ci (cp (s / 2) + i)) + s + b) % 2 = 1  ⊢ Bk ↑k ≤ ↑(bet 2) / 4294967296
    grw [Bk, (bet_le k).2.2.1]

end

end

section -- U.Sys


/-! The laws of the left vector, and the growth rate as a sum over the automaton's edges. -/
noncomputable section
open Real Finset Numerics Filter Topology
variable [H : Fact Facts]

abbrev Av := PF fun _ : Fn => True
def rat (j s : ℕ) (a : Fn) : ℝ := a.f (dl s) / a.f fun s => LO j s
def Wts (m : Av) (C : ℝ) : Prop := ∀ j < nA, ∀ s < nS, m.f (rat j s) ≤ C * (ps j * PW j s)

theorem ps_pos {j} (h : j < nA) : 0 < ps j := (fPos.2 j h).1
theorem LO_pos {j s} (h : j < nA) (hs : s < nS) : 0 < LO j s := ((fPos.2 j h).2 s hs).1
theorem V_pos (k : Fin 3) {j s} (h : j < nA) (hs : s < nS) : 0 < V k j s := (fLo j h k k.2 s hs).pos
theorem aLO_pos {j} (h : j < nA) (a : Fn) : 0 < a.f fun s => LO j s := a.pos fun _ s => Nat.cast_pos.2 (LO_pos h s)
theorem aV_pos (k : Fin 3) {j} (h : j < nA) (a : Fn) : 0 < a.f fun s => V k j s :=
  a.pos fun _ s => Nat.cast_pos.2 (V_pos k h s)

theorem rat_sum {j} (h : j < nA) (a : Fn) {u v : ℕ → ℝ} {c : ℝ} (c0 : 0 < c) (u0 : ∀ s, 0 ≤ u s)
    (hv : ∀ s < nS, LO j s ≤ c * v s) : a.f u / a.f v ≤ c * ∑ s ∈ range nS, u s * rat j s a := by
  simp only [rat, ← mul_div_assoc, ← sum_div, ← a.expand]
  --> ⊢ a.f u / a.f v ≤ c * a.f u / a.f fun s => ↑(LO j s)
  rw [← mul_div_mul_left _ _ c0.ne', ← a.mul c v]
  --> ⊢ (c * a.f u / a.f fun x => c * v x) ≤ c * a.f u / a.f fun s => ↑(LO j s)
  exact div_le_div_of_nonneg_left (mul_nonneg c0.le (a.nonneg fun s _ => u0 s)) (aLO_pos h a) (a.mono hv)

theorem Wts.child {m : Av} {C : ℝ} (h : Wts m C) (C0 : 0 ≤ C) (k : Fin 3) {j b s} (hj : j < nA) (hb : b < 2) (hs : s < nS) :
    m.f (fun a => rat j s (a.next k b)) ≤ C / 1.000001 * (ps j * CB (2 * j + b) s) := by
  generalize hx : 2 * j + b = e
  --> e : ℕ;  hx : 2 * j + b = e
  --> ⊢ (m.f fun a => rat j s (PF.next k b a)) ≤ C / 1.000001 * (ps j * ↑(CB e s))
  obtain ⟨rfl, rfl, he⟩ : j = e / 2 ∧ b = e % 2 ∧ e < 2 * nA := by omega
  --> ⊢ (m.f fun a => rat (e / 2) s (PF.next k (e % 2) a)) ≤ C / 1.000001 * (ps (e / 2) * ↑(CB e s))
  obtain ⟨k0, p, q⟩ := fEdge e he
  --> k0 : 0 < kk e;  p : 1.000001 * kk e * ps (nx e) * 4294967296 ≤ ↑(kp e) * ps (e / 2)
  --> q : ∀ s < nS, ↑(LO (nx e) s) ≤ kk e * ↑(TL (bet 1) e s) ∧ ↑(CB e s) ≤ 2 ^ 30 / pb (e % 2) * ↑(half (e % 2) (PP (e / 2) s))
  have n := gI.lt e he
  --> n : nx e < nA
  have t (r) : 0 ≤ TT k (e % 2) (dl s) r := by unfold TT Bk hh dl; /-> ⊢ 0 ≤ (↑(bet ↑k) / 4294967296) ^ (r % 2) * ∑ i ∈ range (dg (r / 2)), ↑(wd (r / 2) i / 1048576) / 4294967296 * if tgt (wd (r / 2) i) r (e % 2) = s then 1 else 0 -/ positivity
  have := ps_pos n
  --> this : 0 < ps (nx e)
  have := ps_pos hj
  --> this : 0 < ps (e / 2)
  refine (m.mono fun a _ => rat_sum n a k0 t fun r hr => by grw [(q r hr).1, TL_le k e hr]).trans ?_
  --> ⊢ (m.f fun a => kk e * ∑ s_1 ∈ range nS, TT (↑k) (e % 2) (dl s) s_1 * rat (nx e) s_1 a) ≤ …
  simp only [m.mul, m.sum]
  --> ⊢ kk e * ∑ x ∈ range nS, TT (↑k) (e % 2) (dl s) x * m.f (rat (nx e) x) ≤ C / 1.000001 * (ps (e / 2) * ↑(CB e s))
  grw [sum_le_sum fun r hr => mul_le_mul_of_nonneg_left (h _ n r (mem_range.1 hr)) (t r)]
  --> ⊢ kk e * ∑ i ∈ range nS, TT (↑k) (e % 2) (dl s) i * (C * (ps (nx e) * ↑(PW (nx e) i))) ≤ …
  simp only [mul_left_comm (TT ..), ← mul_sum]
  --> ⊢ kk e * (C * (ps (nx e) * ∑ i ∈ range nS, TT (↑k) (e % 2) (dl s) i * ↑(PW (nx e) i))) ≤ …
  grw [TP_ge k _ _ hs, CB, Nat.cast_succ, ml_eq, ← mw_ge, ← Nat.cast_sum]
  --> ⊢ kk e * (C * (ps (nx e) * ↑(∑ x ∈ range (cp (s / 2 + 1) - cp (s / 2)), TP (e % 2) (nx e) s (cp (s / 2) + x)))) ≤ C / 1.000001 * (ps (e / 2) * (↑(kp e) / 4294967296 * ↑(∑ i ∈ range (cp (s / 2 + 1) - cp (s / 2)), TP (e % 2) (nx e) s (cp (s / 2) + i))))
  generalize ∑ _ ∈ _, (_ : ℕ) = x
  --> x : ℕ  ⊢ kk e * (C * (ps (nx e) * ↑x)) ≤ C / 1.000001 * (ps (e / 2) * (↑(kp e) / 4294967296 * ↑x))
  linear_combination (C * x / 1.000001 / 4294967296) * p

def PF.op (k : Fin 3) (m : Av) : Av where
  f F := m.f (Op k F)
  add u v := by rw [← m.add]; /-> ⊢ m.f (Op k fun x => u x + v x) = m.f fun x => Op k u x + Op k v x -/ exact m.congr fun _ _ => by unfold Op; /-> x✝¹ : Fn;  x✝ : True  ⊢ 24 / 25 * (fun x => u x + v x) (next k 0 x✝¹) + 1 / 25 * (fun x => u x + v x) (next k 1 x✝¹) = 24 / 25 * u (next k 0 x✝¹) + 1 / 25 * u (next k 1 x✝¹) + (24 / 25 * v (next k 0 x✝¹) + 1 / 25 * v (next k 1 x✝¹)) -/ ring
  mul c v := by rw [← m.mul]; /-> ⊢ m.f (Op k fun x => c * v x) = m.f fun x => c * Op k v x -/ exact m.congr fun _ _ => by unfold Op; /-> x✝¹ : Fn;  x✝ : True  ⊢ 24 / 25 * (fun x => c * v x) (next k 0 x✝¹) + 1 / 25 * (fun x => c * v x) (next k 1 x✝¹) = c * (24 / 25 * v (next k 0 x✝¹) + 1 / 25 * v (next k 1 x✝¹)) -/ ring
  mono h := m.mono fun _ _ => by unfold Op; /-> ⊢ 24 / 25 * u✝ (next k 0 x✝¹) + 1 / 25 * u✝ (next k 1 x✝¹) ≤ 24 / 25 * v✝ (next k 0 x✝¹) + 1 / 25 * v✝ (next k 1 x✝¹) -/ gcongr <;> exact h _ trivial
  one := by unfold Op; /-> ⊢ 0 < m.f fun a => 24 / 25 * (fun x => 1) (next k 0 a) + 1 / 25 * (fun x => 1) (next k 1 a) -/ norm_num [m.one]

def EE (k : Fin 3) : ℕ → Av
  | 0 => ⟨fun F => F aStart, by simp, by simp, fun h => h _ trivial, by simp⟩
  | n + 1 => (EE k n).op k

theorem EE_add (k n c F) : (EE k (n + c)).f F = (EE k n).f ((Op k)^[c] F) := by
  induction c generalizing F with
  --> ⊢ (EE k (n + 0)).f F = (EE k n).f ((Op k)^[0] F)
  | zero => rfl
  --> ih : ∀ (F : Fn → ℝ), (EE k (n + c)).f F = (EE k n).f ((Op k)^[c] F)
  --> ⊢ (EE k (n + (c + 1))).f F = (EE k n).f ((Op k)^[c + 1] F)
  | succ c ih => exact ih _

theorem EE_const (k n c) : (EE k n).f (fun _ => c) = c := by
  induction n with
  --> ⊢ ((EE k 0).f fun x => c) = c
  | zero => rfl
  --> ih : ((EE k n).f fun x => c) = c  ⊢ ((EE k (n + 1)).f fun x => c) = c
  | succ n ih => exact ((EE k n).congr fun _ _ => by unfold Op; ring).trans ih

theorem EE_wts (k) : ∀ᶠ n in atTop, Wts (EE k n) 1 := by
  have a (n) {j s} (hj : j < nA) (hs : s < nS) : (EE k n).f (rat j s) ≤ 1 / LO j s := by
    refine ((EE k n).mono fun a _ => ?_).trans_eq (EE_const ..)
    --> a : Fn;  x✝ : True  ⊢ rat j s a ≤ 1 / ↑(LO j s)
    rw [rat, div_le_div_iff₀ (aLO_pos hj a) (Nat.cast_pos.2 (LO_pos hj hs)), one_mul, mul_comm]
    --> ⊢ ↑(LO j s) * a.f (dl s) ≤ a.f fun s => ↑(LO j s)
    exact a.term_le (u := fun s => LO j s) (by simp) hs
  obtain ⟨C, hC⟩ := ((range nA).image fun j => 1 / ps j).exists_le
  --> C : ℝ;  hC : ∀ i ∈ image (fun j => 1 / ps j) (range nA), i ≤ C
  have b (n : ℕ) : Wts (EE k n) (max 1 (C / 1.000001 ^ n)) := by
    induction n with (intro j hj s hs; have p := ps_pos hj; have l : 1 ≤ LO j s := LO_pos hj hs)
    | zero =>
      --> j : ℕ;  hj : j < nA;  s : ℕ;  hs : s < nS;  p : 0 < ps j;  l : 1 ≤ LO j s
      --> ⊢ (EE k 0).f (rat j s) ≤ max 1 (C / 1.000001 ^ 0) * (ps j * ↑(PW j s))
      grw [a 0 hj hs, ← l, ← le_max_right, ← hC _ (mem_image_of_mem _ (mem_range.2 hj)), ← ((fPos.2 j hj).2 s hs).2]
      --> ⊢ 1 / ↑1 ≤ 1 / ps j / 1.000001 ^ 0 * (ps j * ↑1)
      simp [p.ne']
    | succ n ih =>
      --> ih : Wts (EE k n) (max 1 (C / 1.000001 ^ n));  j : ℕ;  hj : j < nA;  s : ℕ;  hs : s < nS
      --> p : 0 < ps j;  l : 1 ≤ LO j s
      --> ⊢ (EE k (n + 1)).f (rat j s) ≤ max 1 (C / 1.000001 ^ (n + 1)) * (ps j * ↑(PW j s))
      rcases fSup j hj s hs with h | h
      --> h : ∑ b ∈ range 2, pb b * ↑(CB (2 * j + b) s) ≤ ↑(PW j s)
      · show (EE k n).f (fun _ => _ + _) ≤ _
        --> ⊢ ((EE k n).f fun x => 24 / 25 * rat j s (PF.next k 0 x) + 1 / 25 * rat j s (PF.next k 1 x)) ≤ …
        have c (b) (hb : b < 2) := ih.child (by positivity) k hj hb hs
        --> c : ∀ b < 2, ((EE k n).f fun a => rat j s (PF.next k b a)) ≤ max 1 (C / 1.000001 ^ n) / 1.000001 * (ps j * ↑(CB (2 * j + b) s))
        grw [PF.add, PF.mul, PF.mul, c 0 (by simp), c 1 (by simp), ← h, sum_pb, pow_succ, ← div_div]
        --> ⊢ 24 / 25 * (max 1 (C / 1.000001 ^ n) / 1.000001 * (ps j * ↑(CB (2 * j + 0) s))) + 1 / 25 * (max 1 (C / 1.000001 ^ n) / 1.000001 * (ps j * ↑(CB (2 * j + 1) s))) ≤ max 1 (C / 1.000001 ^ n / 1.000001) * (ps j * (24 / 25 * ↑(CB (2 * j + 0) s) + 1 / 25 * ↑(CB (2 * j + 1) s)))
        generalize C / _ = x
        --> x : ℝ
        --> ⊢ 24 / 25 * (max 1 x / 1.000001 * (ps j * ↑(CB (2 * j + 0) s))) + 1 / 25 * (max 1 x / 1.000001 * (ps j * ↑(CB (2 * j + 1) s))) ≤ max 1 (x / 1.000001) * …
        grw [← show max 1 x / 1.000001 ≤ max 1 (x / 1.000001) by grind only [= max_def]]; /-> ⊢ … ≤ max 1 x / 1.000001 * … -/ linarith
      --> h : 1 ≤ ps j * ↑(PW j s) * ↑(LO j s)
      · grw [a _ hj hs, ← le_max_left]; field_simp; /-> ⊢ 1 ≤ ↑(LO j s) * ps j * ↑(PW j s) -/ linarith
  filter_upwards [((tendsto_pow_atTop_atTop_of_one_lt (r := (1.000001 : ℝ)) (by norm_num)).const_div_atTop C).eventually_le_const
    one_pos] with n h using max_eq_left h ▸ b n

structure Sys (k : Fin 3) where
  m : ℕ → Av
  const : ∀ d c, (m d).f (fun _ => c) = c
  succ : ∀ d F, (m (d + 1)).f F = (m d).f (Op k F)
  wt : ∀ d, Wts (m d) 1

def cesaro (k : Fin 3) (N d : ℕ) : Av where
  f F := (∑ i ∈ range (N + 1), (EE k (i + d)).f F) / (N + 1)
  add u v := by simp only [PF.add, sum_add_distrib, add_div]
  mul c v := by simp only [PF.mul, ← mul_sum, mul_div_assoc]
  mono h := by gcongr 2; /-> i : ℕ;  a✝ : i ∈ range (N + 1)  ⊢ (EE k (i + d)).f u✝ ≤ (EE k (i + d)).f v✝ -/ exact PF.mono _ h
  one := by simp [EE_const]; /-> ⊢ 0 < (↑N + 1) / (↑N + 1) -/ positivity

def Near (F : Fn → ℝ) : Prop := ∃ C, ∀ a : Fn, |F a - log (a.f fun _ => 1)| ≤ C

theorem log_near {v : ℕ → ℝ} {C : ℝ} (h : ∀ s < nS, 0 < v s ∧ |log (v s)| ≤ C) (a : Fn) :
    |log (a.f v) - log (a.f fun _ => 1)| ≤ C := by
  have p := a.pos fun s hs => (h s hs).1
  --> p : 0 < a.f v
  have q := div_pos p a.one
  --> q : 0 < a.f v / a.f fun x => 1
  rw [← log_div p.ne' a.one.ne', abs_le, le_log_iff_exp_le q, log_le_iff_le_exp q, le_div_iff₀ a.one,
    div_le_iff₀ a.one, ← a.const, ← a.const]
  --> ⊢ (a.f fun x => rexp (-C)) ≤ a.f v ∧ a.f v ≤ a.f fun x => rexp C
  constructor <;> refine a.mono fun s hs => ?_ <;> rw [← exp_log (h s hs).1, exp_le_exp] <;> simp [abs_le.1 (h s hs).2]

theorem near_log {v : ℕ → ℝ} (h : ∀ s < nS, 0 < v s) : Near fun a => log (a.f v) :=
  ((range nS).image fun s => |log (v s)|).exists_le.imp fun _ c =>
    log_near fun s hs => ⟨h s hs, c _ (mem_image_of_mem _ (mem_range.2 hs))⟩

theorem Near.iter {F} (h : Near F) (k c) : Near ((Op k)^[c] F) := by
  induction c generalizing F with
  --> ⊢ Near ((Op k)^[0] F)
  | zero => exact h
  | succ c ih =>
    --> ih : ∀ {F : Fn → ℝ}, Near F → Near ((Op k)^[c] F)  ⊢ Near ((Op k)^[c + 1] F)
    have (b : ℕ) : Near fun a => log ((a.next k b).f fun _ => 1) :=
      near_log fun s h => by simp [TT, sum_hh (half_lt h), Bk_pos]
    --> this : ∀ (b : ℕ), Near fun a => log ((PF.next k b a).f fun x => 1)
    choose B hB using this
    --> B : ℕ → ℝ
    --> hB : ∀ (b : ℕ) (a : Fn), |(fun a => log ((PF.next k b a).f fun x => 1)) a - log (a.f fun x => 1)| ≤ B b
    obtain ⟨C, h⟩ := h
    --> C : ℝ;  h : ∀ (a : Fn), |F a - log (a.f fun x => 1)| ≤ C
    refine ih ⟨C + 24 / 25 * B 0 + B 1 / 25, fun a => ?_⟩
    --> a : Fn  ⊢ |Op k F a - log (a.f fun x => 1)| ≤ C + 24 / 25 * B 0 + B 1 / 25
    have := And.intro (And.intro (h (a.next k 0)) (h (a.next k 1))) (And.intro (hB 0 a) (hB 1 a))
    --> this : (|F (PF.next k 0 a) - log ((PF.next k 0 a).f fun x => 1)| ≤ C ∧ |F (PF.next k 1 a) - log ((PF.next k 1 a).f fun x => 1)| ≤ C) ∧ |(fun a => log ((PF.next k 0 a).f fun x => 1)) a - log (a.f fun x => 1)| ≤ B 0 ∧ |(fun a => log ((PF.next k 1 a).f fun x => 1)) a - log (a.f fun x => 1)| ≤ B 1
    simp only [abs_le, Op] at this ⊢; clear * - this; grind only

theorem cesaro_lim {F G} (hF : Near F) (hG : Near G) (k d) :
    Tendsto (fun N => (cesaro k N (d + 1)).f F - (cesaro k N d).f F - (EE k N).f G / (N + 1)) atTop (𝓝 0) := by
  obtain ⟨A, a⟩ := hF.iter k (1 + d)
  --> A : ℝ;  a : ∀ (a : Fn), |(Op k)^[1 + d] F a - log (a.f fun x => 1)| ≤ A
  obtain ⟨B, b⟩ := hG
  --> B : ℝ;  b : ∀ (a : Fn), |G a - log (a.f fun x => 1)| ≤ B
  refine squeeze_zero_norm (fun N => ?_) ((tendsto_const_div_atTop_nhds_zero_nat (A + B + |(EE k (0 + d)).f F|)).comp
    (tendsto_add_atTop_nat 1))
  --> N : ℕ  ⊢ ‖…‖ ≤ ((fun n => (A + B + |(EE k (0 + d)).f F|) / ↑n) ∘ fun a => a + 1) N
  simp only [cesaro, ← sub_div, ← sum_sub_distrib, add_comm d 1, ← add_assoc, Function.comp, Nat.cast_succ]
  --> ⊢ ‖(∑ x ∈ range (N + 1), ((EE k (x + 1 + d)).f F - (EE k (x + d)).f F) - (EE k N).f G) / (↑N + 1)‖ ≤ (A + B + |(EE k (0 + d)).f F|) / (↑N + 1)
  rw [sum_range_sub fun i => (EE k (i + d)).f F, add_assoc, EE_add, sub_right_comm, ← PF.sub, norm_div,
    norm_of_nonneg (r := N + 1) (by positivity)]
  --> ⊢ ‖((EE k N).f fun x => (Op k)^[1 + d] F x - G x) - (EE k (0 + d)).f F‖ / (↑N + 1) ≤ …
  grw [norm_eq_abs, abs_sub]; gcongr
  --> ⊢ |(EE k N).f fun x => (Op k)^[1 + d] F x - G x| ≤ A + B
  rw [abs_le, ← EE_const k N (-_)]; nth_rw 2 [← EE_const k N (A + B)]
  --> ⊢ (((EE k N).f fun x => -(A + B)) ≤ …) ∧ ((EE k N).f fun x => (Op k)^[1 + d] F x - G x) ≤ (EE k N).f fun x => A + B
  constructor <;> refine PF.mono _ fun x _ => ?_ <;> have := abs_le.1 (a x) <;> have := abs_le.1 (b x) <;> grind only

def tE (k e : ℕ) (a : Fn) : ℝ := a.f (uE k e) / a.f fun s => V k (nx e) s
def lV (k j : ℕ) (a : Fn) : ℝ := log (a.f fun s => V k j s)

theorem sum_fl (F : ℕ → ℕ → ℝ) : ∑ e ∈ range (2 * nA), fl e * F (e / 2) (e % 2) =
    ∑ j ∈ range nA, 25 * nu j * (24 / 25 * F j 0 + 1 / 25 * F j 1) := by
  rw [sum_range_two_mul]; congr! 1 with j
  --> j : ℕ;  a✝ : j ∈ range nA
  --> ⊢ ↑(fl (2 * j)) * F (2 * j / 2) (2 * j % 2) + ↑(fl (2 * j + 1)) * F ((2 * j + 1) / 2) ((2 * j + 1) % 2) = …
  simp [fl, show (2 * j + 1) / 2 = j by omega]; /-> ⊢ ↑(nu j) * 24 * F j 0 + ↑(nu j) * F j 1 = 25 * ↑(nu j) * (24 / 25 * F j 0 + 25⁻¹ * F j 1) -/ ring

theorem res_bound (k : Fin 3) {j} (hj : j < nA) (a : Fn) :
    |∑ i ∈ range (ip (j + 1) - ip j), fl (ie (ip j + i)) * (a.f (uE k (ie (ip j + i))) / a.f (fun s => V k j s) - 1)| ≤
    2 * ∑ s ∈ range nS, (|res k j s| + SL k j) * rat j s a := by
  have p := aV_pos k hj a
  --> p : 0 < a.f fun s => ↑(V (↑k) j s)
  have : 0 ≤ SL k j := by unfold SL; /-> ⊢ 0 ≤ ∑ i ∈ range (ip (j + 1) - ip j), ↑(fl (ie (ip j + i))) * ↑(slop (↑k) (ie (ip j + i))) -/ positivity
  refine le_trans ?_ (rat_sum hj a (v := fun s => V k j s) two_pos (fun _ => by positivity) fun s hs => by
    --> s : ℕ;  hs : s < nS  ⊢ ↑(LO j s) ≤ 2 * ↑(V (↑k) j s)
    have := fLo j hj k k.2 s hs; norm_cast; /-> this : LO j s / 2 < V (↑k) j s  ⊢ LO j s ≤ 2 * V (↑k) j s -/ omega)
  --> ⊢ … ≤ (a.f fun s => |res (↑k) j s| + SL (↑k) j) / a.f fun s => ↑(V (↑k) j s)
  simp only [div_sub_one p.ne', ← mul_div_assoc, ← sum_div, ← a.sub, ← a.mul, ← a.sum, abs_div, abs_of_pos p]
  --> ⊢ (|a.f fun x => ∑ i ∈ range (ip (j + 1) - ip j), ↑(fl (ie (ip j + i))) * (uE (↑k) (ie (ip j + i)) x - ↑(V (↑k) j x))| / a.f fun s => ↑(V (↑k) j s)) ≤ …
  gcongr 1
  --> ⊢ … ≤ a.f fun s => |res (↑k) j s| + SL (↑k) j
  refine a.abs_le fun s hs => ?_
  --> s : ℕ;  hs : s < nS
  --> ⊢ |∑ i ∈ range (ip (j + 1) - ip j), ↑(fl (ie (ip j + i))) * (uE (↑k) (ie (ip j + i)) s - ↑(V (↑k) j s))| ≤ |res (↑k) j s| + SL (↑k) j
  grw [← sub_le_iff_le_add', abs_sub_abs_le_abs_sub, res, ← sum_sub_distrib, abs_sum_le_sum_abs, SL]
  --> ⊢ ∑ i ∈ range (ip (j + 1) - ip j), |… - ↑(fl (ie (ip j + i))) * (↑(RU (↑k) (ie (ip j + i)) s) - ↑(V (↑k) j s))| ≤ ∑ i ∈ range (ip (j + 1) - ip j), ↑(fl (ie (ip j + i))) * ↑(slop (↑k) (ie (ip j + i)))
  refine sum_le_sum fun i hi => ?_
  --> i : ℕ;  hi : i ∈ range (ip (j + 1) - ip j)
  --> ⊢ |↑(fl (ie (ip j + i))) * (uE (↑k) (ie (ip j + i)) s - ↑(V (↑k) j s)) - ↑(fl (ie (ip j + i))) * (↑(RU (↑k) (ie (ip j + i)) s) - ↑(V (↑k) j s))| ≤ ↑(fl (ie (ip j + i))) * ↑(slop (↑k) (ie (ip j + i)))
  obtain ⟨p, q⟩ := RU_ap k (gI.mem j hj i (mem_range.1 hi)) hs
  --> p : ↑(RU (↑k) (ie (ip j + i)) s) ≤ uE (↑k) (ie (ip j + i)) s
  --> q : uE (↑k) (ie (ip j + i)) s ≤ ↑(RU (↑k) (ie (ip j + i)) s) + ↑(slop (↑k) (ie (ip j + i)))
  rw [← mul_sub, abs_mul, Nat.abs_cast, abs_of_nonneg (by linarith)]; gcongr; /-> ⊢ uE (↑k) (ie (ip j + i)) s - ↑(V (↑k) j s) - … ≤ ↑(slop (↑k) (ie (ip j + i))) -/ linarith

theorem growth_pt (k : Fin 3) (a : Fn) :
    |∑ j ∈ range nA, 25 * nu j * (Op k (lV k j) a - lV k j a) + ∑ e ∈ range (2 * nA), fl e * log (om k e / 144115188075855872) +
      ∑ e ∈ range (2 * nA), fl e * psi (tE k e a)| ≤
    ∑ j ∈ range nA, (2 * ∑ s ∈ range nS, (|res k j s| + SL k j) * rat j s a +
      64 * |(Numerics.inf j : ℝ) - 25 * nu j|) := by
  let l (j) := lV k j a - log (a.f fun _ => 1)
  have e1 : ∑ e ∈ range (2 * nA), fl e * psi (tE k e a) = ∑ e ∈ range (2 * nA), (fl e * (tE k e a - 1) + fl e * l (nx e) -
      fl e * log (om k e / 144115188075855872) - fl e * (lV k (e / 2) (a.next k (e % 2)) - log (a.f fun _ => 1))) := by
    refine sum_congr rfl fun e he => ?_
    --> e : ℕ;  he : e ∈ range (2 * nA)  ⊢ ↑(fl e) * psi (tE (↑k) e a) = … - …
    rw [mem_range] at he
    --> he : e < 2 * nA
    have p := aV_pos k (gI.lt e he) a
    --> p : 0 < a.f fun s => ↑(V (↑k) (nx e) s)
    have q : 0 < a.f _ := aV_pos k (j := e / 2) (by omega) (a.next k (e % 2))
    --> q : 0 < a.f (TT (↑k) (e % 2) fun s => ↑(V (↑k) (e / 2) s))
    have := (fOm e he k k.2).1
    --> this : 0 < om (↑k) e
    unfold psi tE uE
    rw [a.mul, log_div (by positivity) p.ne', log_mul (by positivity) q.ne']
    simp only [l, lV, PF.next]; ring
  --> e1 : ∑ e ∈ range (2 * nA), ↑(fl e) * psi (tE (↑k) e a) = ∑ e ∈ range (2 * nA), (↑(fl e) * (tE (↑k) e a - 1) + ↑(fl e) * l (nx e) - ↑(fl e) * log (↑(om (↑k) e) / 144115188075855872) - ↑(fl e) * (lV (↑k) (e / 2) (PF.next k (e % 2) a) - log (a.f fun x => 1)))
  rw [sum_sub_distrib, sum_sub_distrib, sum_fl fun j b => lV k j (a.next k b) - _] at e1
  --> e1 : … = ∑ x ∈ range (2 * nA), (↑(fl x) * (tE (↑k) x a - 1) + ↑(fl x) * l (nx x)) - ∑ x ∈ range (2 * nA), ↑(fl x) * log (↑(om (↑k) x) / 144115188075855872) - ∑ j ∈ range nA, 25 * ↑(nu j) * (24 / 25 * (lV (↑k) j (PF.next k 0 a) - log (a.f fun x => 1)) + 1 / 25 * (lV (↑k) j (PF.next k 1 a) - log (a.f fun x => 1)))
  erw [gI.tot' fun j e => fl e * (a.f (uE k e) / a.f (fun s => V k j s) - 1) + fl e * l j] at e1
  --> e1 : … = ∑ j ∈ range nA, ∑ i ∈ range (ip (j + 1) - ip j), (↑(fl (ie (ip j + i))) * ((a.f (uE (↑k) (ie (ip j + i))) / a.f fun s => ↑(V (↑k) j s)) - 1) + ↑(fl (ie (ip j + i))) * l j) - … - …
  grw [e1, show ∀ a b c d : ℝ, a + b + (c - b - d) = c + (a - d) by grind only, ← sum_sub_distrib, ← sum_add_distrib,
    abs_sum_le_sum_abs]
  --> ⊢ ∑ i ∈ range nA, |∑ i_1 ∈ range (ip (i + 1) - ip i), (↑(fl (ie (ip i + i_1))) * ((a.f (uE (↑k) (ie (ip i + i_1))) / a.f fun s => ↑(V (↑k) i s)) - 1) + ↑(fl (ie (ip i + i_1))) * l i) + (25 * ↑(nu i) * (Op k (lV (↑k) i) a - lV (↑k) i a) - 25 * ↑(nu i) * (24 / 25 * (lV (↑k) i (PF.next k 0 a) - log (a.f fun x => 1)) + 1 / 25 * (lV (↑k) i (PF.next k 1 a) - log (a.f fun x => 1))))| ≤ …
  refine sum_le_sum fun j hj => ?_
  --> j : ℕ;  hj : j ∈ range nA
  --> ⊢ |∑ i ∈ range (ip (j + 1) - ip j), (↑(fl (ie (ip j + i))) * ((a.f (uE (↑k) (ie (ip j + i))) / a.f fun s => ↑(V (↑k) j s)) - 1) + ↑(fl (ie (ip j + i))) * l j) + (25 * ↑(nu j) * (Op k (lV (↑k) j) a - lV (↑k) j a) - 25 * ↑(nu j) * (24 / 25 * (lV (↑k) j (PF.next k 0 a) - log (a.f fun x => 1)) + 1 / 25 * (lV (↑k) j (PF.next k 1 a) - log (a.f fun x => 1))))| ≤ … + …
  rw [mem_range] at hj
  --> hj : j < nA
  have : |l j| ≤ 64 := log_near (fun s hs => by
    --> s : ℕ;  hs : s < nS  ⊢ 0 < ↑(V (↑k) j s) ∧ |log ↑(V (↑k) j s)| ≤ 64
    have := V_pos k hj hs
    --> this : 0 < V (↑k) j s
    refine ⟨by positivity, ?_⟩
    --> ⊢ |log ↑(V (↑k) j s)| ≤ 64
    grw [abs_of_nonneg (by positivity), show (V k j s : ℝ) ≤ 2 ^ 62 from mod_cast fHi j hj k k.2 s hs, log_pow,
      log_two_lt_d9.le]
    --> ⊢ ↑62 * 0.6931471808 ≤ 64
    norm_num) a
  grw [sum_add_distrib, add_assoc, abs_add_le, res_bound k hj, ← this, ← abs_mul, ← sum_mul, ← Nat.cast_sum, ← Numerics.inf]
  --> ⊢ … + |↑(Numerics.inf j) * l j + (25 * ↑(nu j) * (Op k (lV (↑k) j) a - lV (↑k) j a) - 25 * ↑(nu j) * (24 / 25 * (lV (↑k) j (PF.next k 0 a) - log (a.f fun x => 1)) + 1 / 25 * (lV (↑k) j (PF.next k 1 a) - log (a.f fun x => 1))))| ≤ 2 * ∑ s ∈ range nS, (|res (↑k) j s| + SL (↑k) j) * rat j s a + |l j * (↑(Numerics.inf j) - 25 * ↑(nu j))|
  apply le_of_eq; congr 2; simp only [l, Op]; /-> ⊢ ↑(Numerics.inf j) * (lV (↑k) j a - log (a.f fun x => 1)) + (25 * ↑(nu j) * (24 / 25 * lV (↑k) j (PF.next k 0 a) + 1 / 25 * lV (↑k) j (PF.next k 1 a) - lV (↑k) j a) - …) = (lV (↑k) j a - log (a.f fun x => 1)) * (↑(Numerics.inf j) - 25 * ↑(nu j)) -/ ring

theorem Sys.growth {k} (S : Sys k) (d) :
    |∑ j ∈ range nA, 25 * nu j * ((S.m (d + 1)).f (lV k j) - (S.m d).f (lV k j)) +
      ∑ e ∈ range (2 * nA), fl e * log (om k e / 144115188075855872) +
      ∑ e ∈ range (2 * nA), fl e * (S.m d).f fun a => psi (tE k e a)| ≤ err k * tot := by
  have := (S.m d).abs_le fun a _ => growth_pt k a
  --> this : |(S.m d).f fun a => ∑ j ∈ range nA, 25 * ↑(nu j) * (Op k (lV (↑k) j) a - lV (↑k) j a) + ∑ e ∈ range (2 * nA), ↑(fl e) * log (↑(om (↑k) e) / 144115188075855872) + ∑ e ∈ range (2 * nA), ↑(fl e) * psi (tE (↑k) e a)| ≤ (S.m d).f fun a => ∑ j ∈ range nA, (2 * ∑ s ∈ range nS, (|res (↑k) j s| + SL (↑k) j) * rat j s a + 64 * |↑(Numerics.inf j) - 25 * ↑(nu j)|)
  simp only [PF.add, PF.sum, PF.mul, PF.sub, S.const, ← S.succ] at this
  --> this : |∑ x ∈ range nA, 25 * ↑(nu x) * ((S.m (d + 1)).f (lV (↑k) x) - (S.m d).f (lV (↑k) x)) + … + ∑ x ∈ range (2 * nA), ↑(fl x) * (S.m d).f fun x_1 => psi (tE (↑k) x x_1)| ≤ ∑ x ∈ range nA, (2 * ∑ x_1 ∈ range nS, (|res (↑k) x x_1| + SL (↑k) x) * (S.m d).f (rat x x_1) + 64 * |↑(Numerics.inf x) - 25 * ↑(nu x)|)
  grw [this, err, div_mul_cancel₀ _ (Nat.cast_ne_zero.2 fBas.2.1.ne')]
  --> ⊢ ∑ x ∈ range nA, (2 * ∑ x_1 ∈ range nS, (|res (↑k) x x_1| + SL (↑k) x) * (S.m d).f (rat x x_1) + 64 * |↑(Numerics.inf x) - 25 * ↑(nu x)|) ≤ ∑ j ∈ range nA, (2.002 * ps j * ∑ s ∈ range nS, ↑(PW j s) * (|res (↑k) j s| + SL (↑k) j) + 64 * |↑(Numerics.inf j) - 25 * ↑(nu j)|)
  gcongr 2 with j hj
  --> j : ℕ;  hj : j ∈ range nA
  --> ⊢ 2 * ∑ x ∈ range nS, (|res (↑k) j x| + SL (↑k) j) * (S.m d).f (rat j x) ≤ …
  rw [mem_range] at hj
  --> hj : j < nA
  have := ps_pos hj
  --> this : 0 < ps j
  have : 0 ≤ SL k j := by unfold SL; positivity
  rw [mul_sum, mul_sum]; refine sum_le_sum fun s hs => ?_
  --> s : ℕ;  hs : s ∈ range nS
  --> ⊢ 2 * ((|res (↑k) j s| + SL (↑k) j) * (S.m d).f (rat j s)) ≤ 2.002 * ps j * (↑(PW j s) * (|res (↑k) j s| + SL (↑k) j))
  grw [S.wt d j hj s (mem_range.1 hs), ← show (2 : ℝ) ≤ 2.002 by norm_num]; /-> ⊢ 2 * ((|res (↑k) j s| + SL (↑k) j) * (1 * (ps j * ↑(PW j s)))) ≤ 2 * ps j * … -/ linarith

def phi (N k g : ℕ) : ℝ := (if g = 0 then 1 else -1) * (Phi (QQ N) (log (Bk k)) / (N + 1))

theorem growth (k : Fin 3) (D : ℕ) {x : ℝ} (x0 : 0 < x) : ∀ᶠ N in atTop, ∃ S : Sys k, ∀ g,
    phi N k g ≤ (if g = 0 then lin k else -lin k) + err k + x +
      (∑ e ∈ range (2 * nA), fl e * (S.m D).f fun a => gainR g (tE k e a)) / tot := by
  obtain ⟨c, hc⟩ := eventually_atTop.1 (EE_wts k)
  --> c : ℕ;  hc : ∀ (b : ℕ), c ≤ b → Wts (EE k b) 1
  have t0 : (0 : ℝ) < tot := Nat.cast_pos.2 fBas.2.1
  have t1 : ∑ j ∈ range nA, 25 * (nu j : ℝ) = tot := by
    have := sum_fl fun _ _ => 1
    --> this : ∑ e ∈ range (2 * nA), ↑(fl e) * 1 = ∑ j ∈ range nA, 25 * ↑(nu j) * (24 / 25 * 1 + 1 / 25 * 1)
    norm_num at this; /-> this : ∑ x ∈ range (2 * nA), ↑(fl x) = ∑ x ∈ range nA, 25 * ↑(nu x) -/ simp [tot, this]
  have l := (tendsto_finset_sum (range nA) fun j hj => (cesaro_lim (F := lV k j) (near_log fun s hs =>
    Nat.cast_pos.2 (V_pos k (mem_range.1 hj) hs)) (near_log fun s _ => pow_pos (Bk_pos k) (s % 2)) k (c + D)).const_mul
    (25 * (nu j : ℝ))).abs
  --> l : Tendsto (fun x => |∑ c_1 ∈ range nA, 25 * ↑(nu c_1) * ((cesaro k x (c + D + 1)).f (lV (↑k) c_1) - (cesaro k x (c + D)).f (lV (↑k) c_1) - ((EE k x).f fun a => log (a.f fun s => Bk ↑k ^ (s % 2))) / (↑x + 1))|) atTop (𝓝 |∑ c ∈ range nA, 25 * ↑(nu c) * 0|)
  simp only [mul_zero, sum_const_zero, abs_zero, mul_sub _ _ (_ / (_ : ℝ)), sum_sub_distrib, ← sum_mul, t1] at l
  --> l : Tendsto (fun x => |∑ x_1 ∈ range nA, 25 * ↑(nu x_1) * ((cesaro k x (c + D + 1)).f (lV (↑k) x_1) - (cesaro k x (c + D)).f (lV (↑k) x_1)) - ↑tot * (… / (↑x + 1))|) atTop (𝓝 0)
  filter_upwards [l.eventually_le_const (mul_pos x0 t0)] with N h
  --> N : ℕ
  --> h : |∑ x ∈ range nA, 25 * ↑(nu x) * ((cesaro k N (c + D + 1)).f (lV (↑k) x) - (cesaro k N (c + D)).f (lV (↑k) x)) - ↑tot * (((EE k N).f fun a => log (a.f fun s => Bk ↑k ^ (s % 2))) / (↑N + 1))| ≤ x * ↑tot
  have co (d x) : (cesaro k N d).f (fun _ => x) = x := by simp [cesaro, EE_const]; /-> ⊢ (↑N + 1) * x / (↑N + 1) = x -/ field
  --> co : ∀ (d : ℕ) (x : ℝ), ((cesaro k N d).f fun x_1 => x) = x
  let S : Sys k := ⟨fun d => cesaro k N (c + d), fun _ => co _, fun _ _ => rfl, fun d j hj s hs => by
    --> d j : ℕ;  hj : j < nA;  s : ℕ;  hs : s < nS
    --> ⊢ (cesaro k N (c + d)).f (rat j s) ≤ 1 * (ps j * ↑(PW j s))
    rw [← co 0 (1 * _)]; simp only [cesaro, EE_const]; gcongr 2; /-> i : ℕ;  a✝ : i ∈ range (N + 1)  ⊢ (EE k (i + (c + d))).f (rat j s) ≤ 1 * (ps j * ↑(PW j s)) -/ exact hc _ (by omega) j hj s hs⟩
  refine ⟨S, fun g => le_of_mul_le_mul_right ?_ t0⟩
  --> g : ℕ  ⊢ phi N (↑k) g * ↑tot ≤ (… + …) * ↑tot
  have e (F) : (Op k)^[N] F aStart = (EE k N).f F := by rw [← zero_add N, EE_add, zero_add]; /-> ⊢ (Op k)^[N] F aStart = (EE k 0).f ((Op k)^[N] F) -/ rfl
  obtain ⟨a, b⟩ := abs_le.1 (S.growth D)
  --> a : -(err ↑k * ↑tot) ≤ ∑ j ∈ range nA, 25 * ↑(nu j) * ((S.m (D + 1)).f (lV (↑k) j) - (S.m D).f (lV (↑k) j)) + ∑ e ∈ range (2 * nA), ↑(fl e) * log (↑(om (↑k) e) / 144115188075855872) + ∑ e ∈ range (2 * nA), ↑(fl e) * (S.m D).f fun a => psi (tE (↑k) e a)
  --> b : (∑ j ∈ range nA, 25 * ↑(nu j) * ((S.m (D + 1)).f (lV (↑k) j) - (S.m D).f (lV (↑k) j)) + ∑ e ∈ range (2 * nA), ↑(fl e) * log (↑(om (↑k) e) / 144115188075855872) + ∑ e ∈ range (2 * nA), ↑(fl e) * (S.m D).f fun a => psi (tE (↑k) e a)) ≤ err ↑k * ↑tot
  obtain ⟨p, q⟩ := abs_le.1 h
  --> p : -(x * ↑tot) ≤ ∑ x ∈ range nA, 25 * ↑(nu x) * ((cesaro k N (c + D + 1)).f (lV (↑k) x) - (cesaro k N (c + D)).f (lV (↑k) x)) - ↑tot * (((EE k N).f fun a => log (a.f fun s => Bk ↑k ^ (s % 2))) / (↑N + 1))
  --> q : ∑ x ∈ range nA, 25 * ↑(nu x) * ((cesaro k N (c + D + 1)).f (lV (↑k) x) - (cesaro k N (c + D)).f (lV (↑k) x)) - ↑tot * (((EE k N).f fun a => log (a.f fun s => Bk ↑k ^ (s % 2))) / (↑N + 1)) ≤ x * ↑tot
  simp only [phi, gainR, Phi_eq, e, lin, ← Bk.eq_1]
  split_ifs
  --> h✝ : g = 0
  --> ⊢ 1 * ((log (Bk ↑k) * ((↑N + 1) / 16) - (EE k N).f fun a => log (a.f fun s => Bk ↑k ^ (s % 2))) / (↑N + 1)) * ↑tot ≤ (log (Bk ↑k) / 16 + (∑ e ∈ range (2 * nA), ↑(fl e) * log (↑(om (↑k) e) / 144115188075855872)) / ↑tot + err ↑k + x + (∑ x ∈ range (2 * nA), ↑(fl x) * (S.m D).f fun a => psi (tE (↑k) x a)) / ↑tot) * ↑tot
  · linear_combination (norm := skip) a + q
    apply le_of_eq; simp only [S, add_assoc]; field
  --> h✝ : ¬g = 0
  --> ⊢ -1 * ((log (Bk ↑k) * ((↑N + 1) / 16) - (EE k N).f fun a => log (a.f fun s => Bk ↑k ^ (s % 2))) / (↑N + 1)) * ↑tot ≤ (-(log (Bk ↑k) / 16 + (∑ e ∈ range (2 * nA), ↑(fl e) * log (↑(om (↑k) e) / 144115188075855872)) / ↑tot) + err ↑k + x + (∑ x ∈ range (2 * nA), ↑(fl x) * (S.m D).f fun a => -min (psi (tE (↑k) x a)) 1) / ↑tot) * ↑tot
  · grw [← sum_le_sum fun e _ => mul_le_mul_of_nonneg_left ((S.m D).mono fun a _ => neg_le_neg (min_le_left (psi (tE k e a)) 1))
      (fl e).cast_nonneg]
    --> ⊢ … ≤ (… + (∑ i ∈ range (2 * nA), ↑(fl i) * (S.m D).f fun a => -psi (tE (↑k) i a)) / ↑tot) * ↑tot
    linear_combination (norm := skip) b + p
    apply le_of_eq; simp only [S, add_assoc, PF.neg, mul_neg, sum_neg_distrib]; field

end

end

section -- U.Body


/-! Generated by opt/mkbody.py. The nested search is an iterate of one of its levels. -/
noncomputable section
abbrev Rec := ℕ → ℝ → ℕ → ℝ → ℝ → ℕ → ℕ → (ℕ → ℕ) → Chance.Draw → ℕ

def fin' (L0 : ℕ) (al0 sa0 sb0 ra0 rb0 ca0 cb0 : ℝ) (d0 : Chance.Draw) (sub0 : ℕ → ℝ → ℝ → Chance.Draw → ℕ) : ℕ := let go0 (i : ℕ) : ℕ := (let T (b : ℕ) : ℕ := ((sub0 b (if (b = (0 : ℕ)) then ra0 else rb0) (if (b = (0 : ℕ)) then ca0 else cb0) (Chance.part d0 (b - L0)))); (∑ g ∈ Finset.range (2 : ℕ), ((if (g = (0 : ℕ)) then (1 : ℕ) else (4294967296 : ℕ)) * (Numerics.enc L0 (Numerics.join L0 al0 (if (g = (0 : ℕ)) then sa0 else sb0) (∏ b ∈ Finset.range (2 : ℕ), (Numerics.dec (Numerics.mode L0 (if (b = (0 : ℕ)) then ra0 else rb0)) (Numerics.half g (T b))))))))); go0 0

theorem fin'_eq : fin' = fun L0 al0 sa0 sb0 ra0 rb0 ca0 cb0 d0 sub0 => (Numerics.fin L0 al0 sa0 sb0 ra0 rb0 (sub0 0 ra0 ca0 (Chance.part d0 0)) (sub0 1 rb0 cb0 (Chance.part d0 (1 - L0)))) := by
  funext L0 al0 sa0 sb0 ra0 rb0 ca0 cb0 d0 sub0
  --> L0 : ℕ;  al0 sa0 sb0 ra0 rb0 ca0 cb0 : ℝ;  d0 : Chance.Draw;  sub0 : ℕ → ℝ → ℝ → Chance.Draw → ℕ
  --> ⊢ fin' L0 al0 sa0 sb0 ra0 rb0 ca0 cb0 d0 sub0 = …
  simp [fin', Numerics.fin, Finset.sum_range_succ, Finset.prod_range_succ, Nat.add_comm, Nat.mul_comm]

def body (k lev n0 n1 n2 n3 n4 n5 n6 n7 n8 : ℕ) (R : Rec) : Rec := fun j0 w0 k0 t0 m0 l0 e0 Z0 d0 => (let be : ℕ := Numerics.bet k; let at0 : ℕ := (j0 * Numerics.nS); let chk0 (s : ℕ) : ℕ := (let get4 (ix : ℕ) : ℕ := (let vx : ℕ := (Numerics.LF ix); (if ((ix = (18446744073709551615 : ℕ)) ∧ ((Numerics.zz0 = (1 : ℕ)) ∧ ((Numerics.zz1 = (1 : ℕ)) ∧ ((Numerics.zz2 = (1 : ℕ)) ∧ (Numerics.zz3 = n0))))) then (Numerics.junk vx vx vx vx vx vx vx vx vx vx vx vx vx vx vx vx vx vx vx vx vx vx vx vx vx vx vx vx vx vx vx vx vx vx vx vx vx vx vx vx vx vx vx vx vx vx vx vx vx vx vx vx vx vx vx vx vx vx vx vx v … (9026 more characters)
def body' (F : type_of% fin') (k lev n0 n1 n2 n3 n4 n5 n6 n7 n8 : ℕ) (R : Rec) : Rec := fun j0 w0 k0 t0 m0 l0 e0 Z0 d0 => (let be : ℕ := Numerics.bet k; let at0 : ℕ := (j0 * Numerics.nS); let chk0 (s : ℕ) : ℕ := (let get4 (ix : ℕ) : ℕ := (let vx : ℕ := (Numerics.LF ix); (if ((ix = (18446744073709551615 : ℕ)) ∧ ((Numerics.zz0 = (1 : ℕ)) ∧ ((Numerics.zz1 = (1 : ℕ)) ∧ ((Numerics.zz2 = (1 : ℕ)) ∧ (Numerics.zz3 = n0))))) then (Numerics.junk vx vx vx vx vx vx vx vx vx vx vx vx vx vx vx vx vx vx vx vx vx vx vx vx vx vx vx vx vx vx vx vx vx vx vx vx vx vx vx vx vx vx vx vx vx vx vx vx vx vx vx vx vx v … (8973 more characters)

open Lean Meta Elab Tactic in
theorem body'_eq : body' fin' = body := by
  rewrite [fin'_eq]
  --> ⊢ (body' fun L0 al0 sa0 sb0 ra0 rb0 ca0 cb0 d0 sub0 => Numerics.fin L0 al0 sa0 sb0 ra0 rb0 (sub0 0 ra0 ca0 (Chance.part d0 0)) (sub0 1 rb0 cb0 (Chance.part d0 (1 - L0)))) = body
  run_tac do let g ← getMainGoal; g.assign (← mkEqRefl (← g.getType').appArg!)

def bottom : Rec := fun _ _ _ _ m l _ _ _ => Numerics.stop l m
def tower (k : ℕ) : ℕ → ℕ → Rec
  | 0, _ => bottom
  | n + 1, i => body k i (9 * i + 22) (9 * i + 23) (9 * i + 24) (9 * i + 25) (9 * i + 26) (9 * i + 27) (9 * i + 28) (9 * i + 29) (9 * i + 30) (tower k n (i + 1))
def depth : ℕ := 91
def rootZ (k e : ℕ) : ℕ → ℕ := (let j0 := Numerics.nx e; let Z0 (s : ℕ) : ℕ := ((if ((s % (2 : ℕ)) = (0 : ℕ)) then (Numerics.RU k e (s / (2 : ℕ))) else (Numerics.V k j0 (s / (2 : ℕ)))));  Z0)

meta def findLet (n : String) (c : List Lean.Name) : Lean.Expr → Option (Lean.Expr × List Lean.Name)
  | e@(.letE m _ v b _) => if m.toString == n then some (e, c) else findLet n c v <|> findLet n (m :: c) b
  | .lam m _ b _ => findLet n (m :: c) b
  | .mdata _ b => findLet n c b
  | _ => none

open Lean Meta in
/-- Defines the part of `edge` from level `i` on. Comparing all levels at once would be slow. -/
meta def cutAt (i : ℕ) : MetaM Unit := do
  let some (e, c) := findLet s!"at{i}" [] (← getConstInfo ``Numerics.edge).value! | failure
  let type ← mkArrow (mkConst ``Nat) (mkConst ``Rec)
  forallTelescopeReducing type fun xs _ => do
    let l := ("be" :: "j w k t m l e Z d".splitOn.map (· ++ toString i)).zip (xs.modify 0 (mkApp (mkConst ``Numerics.bet))).toList
    let value ← mkLambdaFVars xs (e.instantiate (c.map fun n => (l.lookup n.toString).getD xs[0]!).toArray)
    addDecl (.defnDecl {name := .mkSimple s!"from{i}", levelParams := [], type, value, hints := .abbrev, safety := .safe})

run_meta cutAt 66

open Lean Meta Elab Tactic in
theorem from66_eq : from66 = fun k => (body' fin' k 66 616 617 618 619 620 621 622 623 624 (body' fin' k 67 625 626 627 628 629 630 631 632 633 (body' fin' k 68 634 635 636 637 638 639 640 641 642 (body' fin' k 69 643 644 645 646 647 648 649 650 651 (body' fin' k 70 652 653 654 655 656 657 658 659 660 (body' fin' k 71 661 662 663 664 665 666 667 668 669 (body' fin' k 72 670 671 672 673 674 675 676 677 678 (body' fin' k 73 679 680 681 682 683 684 685 686 687 (body' fin' k 74 688 689 690 691 692 693 694 695 696 (body' fin' k 75 697 698 699 700 701 702 703 704 705 (body' fin' k 76 706 707 708 709 710 711 712 713 714 (body' fin' k 77 715 716 717 718 719 720 721 722 723 (body' fin' k 78 724 725 726 727 728 729 730 731 732 (body' fin' k 79 733 734 735 736 737 738 739 740 741 (body' fin' k 80 742 743 744 745 746 747 748 749 750 (body' fin' k 81 751 752 753 754 755 756 757 758 759 (body' fin' k 82 760 761 762 763 764 765 766 767 768 (body' fin' k 83 769 770 771 772 773 774 775 776 777 (body' fin' k 84 778 779 780 781 782 783 784 785 786 (body' fin' k 85 787 788 789 790 791 792 793 794 795 (body' fin' k 86 796 797 798 799 800 801 802 803 804 (body' fin' k 87 805 806 807 808 809 810 811 812 813 (body' fin' k 88 814 815 816 817 818 819 820 821 822 (body' fin' k 89 823 824 825 826 827 828 829 830 831 (body' fin' k 90 832 833 834 835 836 837 838 839 840 bottom))))))))))))))))))))))))) := by
  run_tac do let g ← getMainGoal; g.assign (← mkEqRefl (← g.getType).appFn!.appArg!)

run_meta cutAt 42

open Lean Meta Elab Tactic in
theorem from42_eq : from42 = fun k => (body' fin' k 42 400 401 402 403 404 405 406 407 408 (body' fin' k 43 409 410 411 412 413 414 415 416 417 (body' fin' k 44 418 419 420 421 422 423 424 425 426 (body' fin' k 45 427 428 429 430 431 432 433 434 435 (body' fin' k 46 436 437 438 439 440 441 442 443 444 (body' fin' k 47 445 446 447 448 449 450 451 452 453 (body' fin' k 48 454 455 456 457 458 459 460 461 462 (body' fin' k 49 463 464 465 466 467 468 469 470 471 (body' fin' k 50 472 473 474 475 476 477 478 479 480 (body' fin' k 51 481 482 483 484 485 486 487 488 489 (body' fin' k 52 490 491 492 493 494 495 496 497 498 (body' fin' k 53 499 500 501 502 503 504 505 506 507 (body' fin' k 54 508 509 510 511 512 513 514 515 516 (body' fin' k 55 517 518 519 520 521 522 523 524 525 (body' fin' k 56 526 527 528 529 530 531 532 533 534 (body' fin' k 57 535 536 537 538 539 540 541 542 543 (body' fin' k 58 544 545 546 547 548 549 550 551 552 (body' fin' k 59 553 554 555 556 557 558 559 560 561 (body' fin' k 60 562 563 564 565 566 567 568 569 570 (body' fin' k 61 571 572 573 574 575 576 577 578 579 (body' fin' k 62 580 581 582 583 584 585 586 587 588 (body' fin' k 63 589 590 591 592 593 594 595 596 597 (body' fin' k 64 598 599 600 601 602 603 604 605 606 (body' fin' k 65 607 608 609 610 611 612 613 614 615 (from66 k))))))))))))))))))))))))) := by
  run_tac do let g ← getMainGoal; g.assign (← mkEqRefl (← g.getType).appFn!.appArg!)

run_meta cutAt 20

open Lean Meta Elab Tactic in
theorem from20_eq : from20 = fun k => (body' fin' k 20 202 203 204 205 206 207 208 209 210 (body' fin' k 21 211 212 213 214 215 216 217 218 219 (body' fin' k 22 220 221 222 223 224 225 226 227 228 (body' fin' k 23 229 230 231 232 233 234 235 236 237 (body' fin' k 24 238 239 240 241 242 243 244 245 246 (body' fin' k 25 247 248 249 250 251 252 253 254 255 (body' fin' k 26 256 257 258 259 260 261 262 263 264 (body' fin' k 27 265 266 267 268 269 270 271 272 273 (body' fin' k 28 274 275 276 277 278 279 280 281 282 (body' fin' k 29 283 284 285 286 287 288 289 290 291 (body' fin' k 30 292 293 294 295 296 297 298 299 300 (body' fin' k 31 301 302 303 304 305 306 307 308 309 (body' fin' k 32 310 311 312 313 314 315 316 317 318 (body' fin' k 33 319 320 321 322 323 324 325 326 327 (body' fin' k 34 328 329 330 331 332 333 334 335 336 (body' fin' k 35 337 338 339 340 341 342 343 344 345 (body' fin' k 36 346 347 348 349 350 351 352 353 354 (body' fin' k 37 355 356 357 358 359 360 361 362 363 (body' fin' k 38 364 365 366 367 368 369 370 371 372 (body' fin' k 39 373 374 375 376 377 378 379 380 381 (body' fin' k 40 382 383 384 385 386 387 388 389 390 (body' fin' k 41 391 392 393 394 395 396 397 398 399 (from42 k))))))))))))))))))))))) := by
  run_tac do let g ← getMainGoal; g.assign (← mkEqRefl (← g.getType).appFn!.appArg!)

open Lean Meta Elab Tactic in
theorem edge_eq' : Numerics.edge = fun k w e => (body' fin' k 0 22 23 24 25 26 27 28 29 30 (body' fin' k 1 31 32 33 34 35 36 37 38 39 (body' fin' k 2 40 41 42 43 44 45 46 47 48 (body' fin' k 3 49 50 51 52 53 54 55 56 57 (body' fin' k 4 58 59 60 61 62 63 64 65 66 (body' fin' k 5 67 68 69 70 71 72 73 74 75 (body' fin' k 6 76 77 78 79 80 81 82 83 84 (body' fin' k 7 85 86 87 88 89 90 91 92 93 (body' fin' k 8 94 95 96 97 98 99 100 101 102 (body' fin' k 9 103 104 105 106 107 108 109 110 111 (body' fin' k 10 112 113 114 115 116 117 118 119 120 (body' fin' k 11 121 122 123 124 125 126 127 128 129 (body' fin' k 12 130 131 132 133 134 135 136 137 138 (body' fin' k 13 139 140 141 142 143 144 145 146 147 (body' fin' k 14 148 149 150 151 152 153 154 155 156 (body' fin' k 15 157 158 159 160 161 162 163 164 165 (body' fin' k 16 166 167 168 169 170 171 172 173 174 (body' fin' k 17 175 176 177 178 179 180 181 182 183 (body' fin' k 18 184 185 186 187 188 189 190 191 192 (body' fin' k 19 193 194 195 196 197 198 199 200 201 (from20 k)))))))))))))))))))))
    (Numerics.nx e) w (Numerics.kr (Numerics.nx e)) 0 (w * Numerics.hint e) 0 (Numerics.slop k e) (fun s =>  ((if ((s % (2 : ℕ)) = (0 : ℕ)) then (Numerics.RU k e (s / (2 : ℕ))) else (Numerics.V k (Numerics.nx e) (s / (2 : ℕ)))))) := by
  run_tac do let g ← getMainGoal; g.assign (← mkEqRefl (← g.getType).appFn!.appArg!)

theorem tower_step (k n m i j n0 n1 n2 n3 n4 n5 n6 n7 n8 : ℕ)
    (h : [m, j, n0, n1, n2, n3, n4, n5, n6, n7, n8] = [n + 1, i + 1, 9 * i + 22, 9 * i + 23, 9 * i + 24, 9 * i + 25, 9 * i + 26, 9 * i + 27, 9 * i + 28, 9 * i + 29, 9 * i + 30]) :
    tower k m i = body k i n0 n1 n2 n3 n4 n5 n6 n7 n8 (tower k n j) := by
  cases h; /-> ⊢ tower k (n + 1) i = body k i (9 * i + 22) (9 * i + 23) (9 * i + 24) (9 * i + 25) (9 * i + 26) (9 * i + 27) (9 * i + 28) (9 * i + 29) (9 * i + 30) (tower k n (i + 1)) -/ rw [tower]

theorem edge_eq (k w e) : Numerics.edge k w e =
    tower k depth 0 (Numerics.nx e) w (Numerics.kr (Numerics.nx e)) 0 (w * Numerics.hint e) 0 (Numerics.slop k e) (rootZ k e) := by
  rewrite [edge_eq', from20_eq, from42_eq, from66_eq, body'_eq]; rewrite [depth, tower_step k 90 91 0 1 22 23 24 25 26 27 28 29 30 rfl, tower_step k 89 90 1 2 31 32 33 34 35 36 37 38 39 rfl, tower_step k 88 89 2 3 40 41 42 43 44 45 46 47 48 rfl, tower_step k 87 88 3 4 49 50 51 52 53 54 55 56 57 rfl, tower_step k 86 … (the rest is mostly numbers)

-- Left out here: 16 repetitive declarations (Ub, const, mono, …, exp_tiny).
open Real Finset Numerics Chance

theorem Ub.either {f g : Draw → ℝ} {m n p q : ℝ} (h : Ub f m) (k : Ub g n) (p0 : 0 ≤ p) (q0 : 0 ≤ q) (l : p + q ≤ 1) :
    Ub (fun d => (if uniform (part d 1) 0 < p then f (part d 0) else 1) *
      if 1 - uniform (part d 1) 0 < q then g (part d 0) else 1) (1 - p - q + p * m + q * n) :=
  ((((unif (.Iio p) measurableSet_Iio p0 (by grind)).pair h 1 0 (by simp)).add
    ((unif (.Ioi (1 - q)) measurableSet_Ioi (sub_le_self 1 q0) (by grind)).pair k 1 0 (by simp))).add
    ((unif (.Icc p (1 - q)) measurableSet_Icc (le_sub_iff_add_le.2 l) (by grind)).pair (const zero_le_one) 1 0 (by simp))).congr
    (fun d => by grind) (by linarith)

def goalE (l : ℕ) (x : ℝ) : ℝ := if l = 0 then exp (-x) else 1 - x

theorem dec_nonneg (l y) : 0 ≤ dec l y := by unfold dec; /-> ⊢ 0 ≤ if l = 0 ∧ 0 < y then rexp (↑y / 2097152 - 1024) else ↑y / 1073741824 -/ positivity
theorem enc_spec (l z) : enc l z < 4294967296 ∧ (0 ≤ z → dec l (enc l z) ≤ z) := by
  simp only [enc]; generalize flo _ _ _ = y; split_ifs with h
  --> y : ℕ;  h : 0 < y ∧ y < 4294967296 ∧ dec l y ≤ z  ⊢ y < 4294967296 ∧ (0 ≤ z → dec l y ≤ z)
  exacts [⟨h.2.1, fun _ => h.2.2⟩, by simp [dec]]

theorem dec_enc {g} (hg : g < 2) (l) (z : ℕ → ℝ) (p : 0 ≤ z g) :
    dec l (half g (enc l (z 1) * 4294967296 + enc l (z 0))) ≤ z g := by
  refine le_of_eq_of_le (congrArg _ ?_) ((enc_spec l _).2 p)
  --> ⊢ half g (enc l (z 1) * 4294967296 + enc l (z 0)) = enc l (z g)
  have := (enc_spec l (z 0)).1
  --> this : enc l (z 0) < 4294967296
  interval_cases g <;> simp only [half, one_ne_zero, if_true, if_false] <;> omega

theorem stop_ok {g l m x} (hg : g < 2) (h : l ≠ 0 → x ≤ m ∧ m ≤ 1) : Ub (fun _ => dec l (half g («stop» l m))) (goalE l x) := by
  refine (Ub.const (dec_nonneg ..)).congr (fun _ => rfl) ((dec_enc hg l (fun _ => if l = 0 then 0 else 1 - m) ?_).trans ?_) <;>
    grind only [goalE, exp_nonneg (-x)]

abbrev Kid := ℝ → ℝ → ℕ → Draw → ℕ

def KidOK (g : ℕ) (K : Kid) (X : ℝ) : Prop :=
  ∀ w m l, 0 ≤ w → (l ≠ 0 → w * X ≤ m ∧ m ≤ 1) → Ub (fun d => dec l (half g (K w m l d))) (goalE l (w * X))

def subN (l b : ℕ) (w x mu al : ℝ) (K : Kid) (d : Draw) : ℕ :=
  if coin (b * l) x mu al d = 0 then K (weight w b mu x) mu (mode l x) (part d 0) else 4611686018427387904 + 1073741824

section
variable {g b : ℕ} {K : Kid} {X w x mu : ℝ} (h : KidOK g K X) (w0 : 0 ≤ w) (x0 : 0 < x) (hx : w * pb b * X ≤ x)
include h w0 x0 hx

theorem KidOK.sub (l al) (m0 : 0 ≤ mu) (m1 : mode l x ≠ 0 → mu ≤ 1) :
    ∃ f, Ub f (goalE (mode l x) (mu / x * (w * pb b * X))) ∧ ∀ d, dec (mode l x) (half g (subN l b w x mu al K d)) ≤
      if (if b * l = 0 then uniform (part d 1) 0 else 1 - uniform (part d 1) 0) < x / (mu * al) then f (part d 0) else 1 := by
  have := pb_pos b
  --> this : 0 < pb b
  have e : weight w b mu x * X = mu / x * (w * pb b * X) := by unfold weight; /-> ⊢ w * pb b * mu / x * X = mu / x * (w * pb b * X) -/ ring
  refine ⟨_, e ▸ h (weight w b mu x) mu _ (by unfold weight; positivity) fun z =>
    ⟨by grw [e, hx, div_mul_cancel₀ _ x0.ne'], m1 z⟩, fun d => ?_⟩
  --> d : Draw
  --> ⊢ … ≤ if … then dec (mode l x) (half g (K (weight w b mu x) mu (mode l x) (part d 0))) else 1
  unfold subN coin
  --> ⊢ dec (mode l x) (half g (if (if … then 0 else 1) = 0 then K (weight w b mu x) mu (mode l x) (part d 0) else 4611686018427387904 + 1073741824)) ≤ if (if b * l = 0 then uniform (part d 1) 0 else 1 - uniform (part d 1) 0) < x / (mu * al) then … else 1
  generalize (if b * l = 0 then _ else _ : ℝ) = u
  --> u : ℝ
  --> ⊢ dec (mode l x) (half g (if (if u < x / (mu * al) then 0 else 1) = 0 then … else 4611686018427387904 + 1073741824)) ≤ if u < x / (mu * al) then … else 1
  by_cases c : u < x / (mu * al) <;> simp only [c, if_true, if_false, le_rfl, one_ne_zero]
  --> c : ¬u < x / (mu * al)  ⊢ dec (mode l x) (half g (4611686018427387904 + 1073741824)) ≤ 1
  norm_num [half, dec]; /-> ⊢ (if mode l x = 0 then rexp (-512) else 1) ≤ 1 -/ split_ifs <;> norm_num

theorem KidOK.exp (t1 : cst 2 ≤ 1) :
    Ub (fun d => dec (mode 0 x) (half g (subN 0 b w x (max (cst 2) x) 1 K d))) (exp (-(w * pb b * X))) := by
  have m0 : 0 < max (cst 2) x := lt_max_of_lt_right x0
  obtain ⟨f, u, v⟩ := h.sub w0 x0 hx 0 1 m0.le (by grind only [mode, = max_def])
  --> f : Draw → ℝ;  u : Ub f (goalE (mode 0 x) (max (cst 2) x / x * (w * pb b * X)))
  --> v : ∀ (d : Draw), dec (mode 0 x) (half g (subN 0 b w x (max (cst 2) x) 1 K d)) ≤ if (if b * 0 = 0 then uniform (part d 1) 0 else 1 - uniform (part d 1) 0) < x / (max (cst 2) x * 1) then f (part d 0) else 1
  refine (u.coin (div_pos x0 m0).le ((div_le_one m0).2 (le_max_right ..))).mono
    (fun d => ⟨dec_nonneg .., by simpa using v d⟩) ?_
  --> ⊢ 1 - x / max (cst 2) x + x / max (cst 2) x * goalE (mode 0 x) (max (cst 2) x / x * (w * pb b * X)) ≤ rexp (-(w * pb b * X))
  generalize w * pb b * X = Y
  --> Y : ℝ
  --> ⊢ 1 - x / max (cst 2) x + x / max (cst 2) x * goalE (mode 0 x) (max (cst 2) x / x * Y) ≤ rexp (-Y)
  rcases lt_or_ge (cst 2) x with c | c
  --> c : cst 2 < x
  · simp [mode, goalE, c, c.le, x0.ne']
  --> c : x ≤ cst 2
  · have := x0.trans_le c
    --> this : 0 < cst 2
    grw [← add_one_le_exp]; simp [mode, goalE, c, c.not_gt]; field_simp; /-> ⊢ Y * cst 2 + (cst 2 - x + (x - Y * cst 2)) ≤ cst 2 -/ linarith
end

theorem fin_ok {g l : ℕ} {K L : Kid} {X Y w r s al : ℝ} (sh : ℕ → ℝ) (hg : g < 2) (h : KidOK g K X) (k : KidOK g L Y)
    (w0 : 0 ≤ w) (t1 : cst 2 ≤ 1) (hx : w * pb 0 * X ≤ r) (hy : w * pb 1 * Y ≤ s)
    (e : al = room l (sh 0) (sh 1)) (o : 0 < r ∧ 0 < s ∧ (l = 0 ∨ (r + s) * 65 < 64 * al)) :
    Ub (fun d => dec l (half g (fin l al (sh 0) (sh 1) r s (subN l 0 w r (stake l r r s al) al K (part d 0))
      (subN l 1 w s (stake l s r s al) al L (part d (1 - l)))))) (goalE l (w * pb 0 * X + w * pb 1 * Y + sh g)) := by
  obtain ⟨r0, s0, o⟩ := o
  --> r0 : 0 < r;  s0 : 0 < s;  o : l = 0 ∨ (r + s) * 65 < 64 * al
  suffices u : Ub (fun d => join l al (sh g) (dec (mode l r) (half g (subN l 0 w r (stake l r r s al) al K (part d 0))) *
      dec (mode l s) (half g (subN l 1 w s (stake l s r s al) al L (part d (1 - l)))))) _ from
    u.mono (fun d => ⟨dec_nonneg .., dec_enc hg l (fun g => join l al (sh g) (dec _ (half g _) * dec _ (half g _))) (u.nn d)⟩) le_rfl
  --> ⊢ Ub (fun d => join l al (sh g) (dec (mode l r) (half g …) * dec (mode l s) (half g …))) …
  by_cases z : l = 0 <;> simp only [room, join, stake, goalE, z, if_true, if_false] at e ⊢
  --> z : l = 0;  e : al = 1
  --> ⊢ Ub (fun d => dec (mode 0 r) (half g (subN 0 0 w r (max (cst 2) r) al K (part d 0))) * dec (mode 0 s) (half g (subN 0 1 w s (max (cst 2) s) al L (part d (1 - 0)))) * rexp (-sh g)) (rexp (-…))
  · subst e
    --> o : l = 0 ∨ (r + s) * 65 < 64 * 1
    --> ⊢ Ub (fun d => dec (mode 0 r) (half g (subN 0 0 w r (max (cst 2) r) 1 K (part d 0))) * dec (mode 0 s) (half g (subN 0 1 w s (max (cst 2) s) 1 L (part d (1 - 0)))) * rexp (-sh g)) …
    exact (((h.exp w0 r0 hx t1).pair (k.exp w0 s0 hy t1) 0 1 (by simp)).smul (exp_nonneg _)).congr (fun _ => rfl)
      (by simp only [neg_add, exp_add, le_rfl])
  --> z : ¬l = 0;  e : al = 1 - max (sh 0) (sh 1)
  --> ⊢ Ub (fun d => dec (mode l r) (half g (subN l 0 w r (max (cst 2) ((r + s) / al)) al K (part d 0))) * dec (mode l s) (half g (subN l 1 w s (max (cst 2) ((r + s) / al)) al L (part d (1 - l)))) * al + (1 - sh g - al)) (1 - …)
  replace o := o.resolve_left z
  --> o : (r + s) * 65 < 64 * al
  have a0 : 0 < al := by linarith
  have m1 : max (cst 2) ((r + s) / al) ≤ 1 := max_le t1 ((div_le_one a0).2 (by linarith))
  have m2 := le_max_right (cst 2) ((r + s) / al)
  --> m2 : (r + s) / al ≤ max (cst 2) ((r + s) / al)
  generalize max (cst 2) _ = mu at *
  --> mu : ℝ;  m1 : mu ≤ 1;  m2 : (r + s) / al ≤ mu
  --> ⊢ Ub (fun d => dec (mode l r) (half g (subN l 0 w r mu al K (part d 0))) * dec (mode l s) (half g (subN l 1 w s mu al L (part d (1 - l)))) * al + (1 - sh g - al)) …
  have m0 : 0 < mu := lt_of_lt_of_le (by positivity) m2
  obtain ⟨f, a, b⟩ := h.sub w0 r0 hx l al m0.le fun _ => m1
  --> f : Draw → ℝ;  a : Ub f (goalE (mode l r) (mu / r * (w * pb 0 * X)))
  --> b : ∀ (d : Draw), dec (mode l r) (half g (subN l 0 w r mu al K d)) ≤ if (if 0 * l = 0 then uniform (part d 1) 0 else 1 - uniform (part d 1) 0) < r / (mu * al) then f (part d 0) else 1
  obtain ⟨F, p, q⟩ := k.sub w0 s0 hy l al m0.le fun _ => m1
  --> F : Draw → ℝ;  p : Ub F (goalE (mode l s) (mu / s * (w * pb 1 * Y)))
  --> q : ∀ (d : Draw), dec (mode l s) (half g (subN l 1 w s mu al L d)) ≤ if (if 1 * l = 0 then uniform (part d 1) 0 else 1 - uniform (part d 1) 0) < s / (mu * al) then F (part d 0) else 1
  simp only [zero_mul, one_mul, z, if_true, if_false] at b q
  --> b : ∀ (d : Draw), … ≤ if uniform (part d 1) 0 < r / (mu * al) then f (part d 0) else 1
  --> q : ∀ (d : Draw), … ≤ if 1 - uniform (part d 1) 0 < s / (mu * al) then F (part d 0) else 1
  have := (a.either p (p := r / (mu * al)) (q := s / (mu * al)) (by positivity) (by positivity) (by field_simp at m2 ⊢; linarith)).mono
    (fun d => ⟨mul_nonneg (dec_nonneg ..) (dec_nonneg ..), mul_le_mul (b d) (q d) (dec_nonneg ..) ((dec_nonneg ..).trans (b d))⟩) le_rfl
  --> this : Ub (fun d => dec (mode l r) (half g (subN l 0 w r mu al K d)) * dec (mode l s) (half g (subN l 1 w s mu al L d))) (1 - r / (mu * al) - s / (mu * al) + r / (mu * al) * goalE (mode l r) (mu / r * (w * pb 0 * X)) + s / (mu * al) * goalE (mode l s) (mu / s * (w * pb 1 * Y)))
  refine ((this.pair (.const a0.le) 0 1 (by simp)).add (.const (m := 1 - sh g - al) ?_)).congr
    (fun _ => by rw [show 1 - l = 0 by omega]) ?_
  --> ⊢ 0 ≤ 1 - sh g - al
  · interval_cases g <;> simp [e]
  --> ⊢ (1 - r / (mu * al) - s / (mu * al) + r / (mu * al) * goalE (mode l r) (mu / r * (w * pb 0 * X)) + s / (mu * al) * goalE (mode l s) (mu / s * (w * pb 1 * Y))) * al + (1 - sh g - al) ≤ 1 - …
  · simp only [mode, z, false_and, if_false, goalE, one_ne_zero]; apply le_of_eq; /-> ⊢ (1 - r / (mu * al) - s / (mu * al) + r / (mu * al) * (1 - mu / r * (w * pb 0 * X)) + s / (mu * al) * (1 - mu / s * (w * pb 1 * Y))) * al + (1 - sh g - al) = … -/ field

theorem Ub.soften {f : Draw → ℝ} {u : ℝ} (h : Ub f (exp u)) (p : 0 ≤ u) : Ub (fun d => soft (f d)) (1 + u) := …  -- left out, as it's much like another proof

theorem relax_ok {g f l : ℕ} {w m X : ℝ} {K : Kid} (hg : g < 2) (hf : f ≠ 0 → 0 < l ∧ m < 1) (w0 : 0 ≤ w)
    (hm : l ≠ 0 → w * X ≤ m ∧ m ≤ 1) (h : KidOK g K X) :
    Ub (fun d => dec l (half g (relax f m (K (lever f w m) m (if f = 0 then l else 0) d)))) (goalE l (w * X)) := by
  by_cases z : f = 0 <;> simp only [relax, lever, z, if_true, if_false, one_ne_zero]
  --> z : f = 0  ⊢ Ub (fun d => dec l (half g (K w m l d))) (goalE l (w * X))
  · exact h w m l w0 hm
  --> z : ¬f = 0
  --> ⊢ Ub (fun d => dec l (half g (enc 1 ((soft (dec 0 (half 1 (K (w / |1 - m| * (5 / 4)) m 0 d)) * rexp (m / |1 - m| * (5 / 4))) * 4 + 1) * ((1 - m) / 5)) * 4294967296 + enc 1 ((soft (dec 0 (half 0 (K (w / |1 - m| * (5 / 4)) m 0 d)) * rexp (m / |1 - m| * (5 / 4))) * 4 + 1) * ((1 - m) / 5))))) (goalE l (w * X))
  obtain ⟨l0, m1⟩ := hf z
  --> l0 : 0 < l;  m1 : m < 1
  rw [← sub_pos] at m1
  --> m1 : 0 < 1 - m
  rw [abs_of_pos m1, goalE, if_neg l0.ne', show dec l = dec 1 by funext y; /-> y : ℕ  ⊢ dec l y = dec 1 y -/ simp [dec, l0.ne']]
  --> ⊢ Ub (fun d => dec 1 (half g (enc 1 ((soft (dec 0 (half 1 (K (w / (1 - m) * (5 / 4)) m 0 d)) * rexp (m / (1 - m) * (5 / 4))) * 4 + 1) * ((1 - m) / 5)) * 4294967296 + enc 1 ((soft (dec 0 (half 0 (K (w / (1 - m) * (5 / 4)) m 0 d)) * rexp (m / (1 - m) * (5 / 4))) * 4 + 1) * ((1 - m) / 5))))) (1 - w * X)
  have u := (h (w / (1 - m) * (5 / 4)) m 0 (by positivity) (by simp)).smul (exp_nonneg (m / (1 - m) * (5 / 4)))
  --> u : Ub (fun d => dec 0 (half g (K (w / (1 - m) * (5 / 4)) m 0 d)) * rexp (m / (1 - m) * (5 / 4))) (goalE 0 (w / (1 - m) * (5 / 4) * X) * rexp (m / (1 - m) * (5 / 4)))
  rw [goalE, if_pos rfl, ← exp_add] at u
  --> u : Ub … (rexp (-(w / (1 - m) * (5 / 4) * X) + m / (1 - m) * (5 / 4)))
  generalize K _ m 0 = F at u ⊢
  --> F : Draw → ℕ;  u : Ub (fun d => dec 0 (half g (F d)) * rexp (m / (1 - m) * (5 / 4))) …
  --> ⊢ Ub (fun d => dec 1 (half g (enc 1 ((soft (dec 0 (half 1 (F d)) * rexp (m / (1 - m) * (5 / 4))) * 4 + 1) * ((1 - m) / 5)) * 4294967296 + enc 1 ((soft (dec 0 (half 0 (F d)) * rexp (m / (1 - m) * (5 / 4))) * 4 + 1) * ((1 - m) / 5))))) (1 - w * X)
  replace u := (((u.soften (by field_simp; linarith [hm l0.ne'])).smul zero_le_four).add (.const zero_le_one)).smul
    (n := (1 - m) / 5) (by positivity)
  --> u : Ub (fun d => (soft (dec 0 (half g (F d)) * rexp (m / (1 - m) * (5 / 4))) * 4 + 1) * ((1 - m) / 5)) (((1 + …) * 4 + 1) * ((1 - m) / 5))
  exact u.mono (fun d => ⟨dec_nonneg .., dec_enc hg 1 (fun g => (soft (dec 0 (half g (F d)) * _) * 4 + 1) * _) (u.nn d)⟩)
    (le_of_eq (by field))

variable [H : Fact Facts]

def ratZ (Z : ℕ → ℕ) (a : Fn) : ℝ := a.f (fun s => Z (2 * s)) / a.f fun s => Z (2 * s + 1)

section
variable {j kap : ℕ} {Z : ℕ → ℕ} (hj : j < nA) (f : Fine j kap Z)
include hj f

theorem Fine.pos (s) (hs : s < nS) : (0 : ℝ) < Z (2 * s + 1) := by
  have := f.1
  --> this : 0 < kap
  have := LO_pos hj hs
  --> this : 0 < LO j s
  exact lt_of_lt_of_le (by positivity) (f.2 s hs).2.2

theorem Fine.rat (a : Fn) (u : ℕ → ℕ) :
    a.f (fun s => u s) / a.f (fun s => Z (2 * s + 1)) ≤ 2 ^ 30 / kap * ∑ s ∈ range nS, u s * rat j s a := by
  have := f.1
  --> this : 0 < kap
  exact rat_sum hj a (by positivity) (by simp) fun s hs => by grw [← (f.2 s hs).2.2]; field_simp; /-> s : ℕ;  hs : s < nS  ⊢ ↑(LO j s) ≤ ↑(LO j s) -/ rfl

theorem Fine.fee {k} (S : Sys k) (d g) {E : ℕ} {u v : ℕ → ℝ}
    (h : ∀ s < nS, Ap (Z (2 * s)) (u s) E ∧ Ap (Z (2 * s + 1)) (v s) E) :
    (S.m d).f (fun a => gainR g (a.f u / a.f v)) ≤ (S.m d).f (fun a => gainR g (ratZ Z a)) + fee j kap E := by
  refine ((S.m d).mono (v := fun a => gainR g (ratZ Z a) + 21 * E * (2 ^ 30 / kap * ∑ s ∈ range nS, (1 : ℕ) * _root_.rat j s a))
    fun a _ => ?_).trans ?_
  --> a : Fn;  x✝ : True
  --> ⊢ gainR g (a.f u / a.f v) ≤ gainR g (ratZ Z a) + 21 * ↑E * (2 ^ 30 / ↑kap * ∑ s ∈ range nS, ↑1 * _root_.rat j s a)
  · have k {z : ℕ → ℕ} {u : ℕ → ℝ} (h : ∀ s < nS, Ap (z s) (u s) E) :
        a.f (fun s => z s) ≤ a.f u ∧ a.f u ≤ a.f (fun s => z s) + a.f fun _ => E :=
      ⟨a.mono fun s l => (h s l).1, (a.mono fun s l => (h s l).2).trans_eq (a.add ..)⟩
    --> S : Sys k✝
    --> k : ∀ {z : ℕ → ℕ} {u : ℕ → ℝ}, (∀ s < nS, Ap (z s) (u s) ↑E) → (a.f fun s => ↑(z s)) ≤ a.f u ∧ a.f u ≤ (a.f fun s => ↑(z s)) + a.f fun x => ↑E
    grw [gainR_round g (a.pos fun s l => Nat.cast_pos.2 (f.2 s l).1) (a.pos (f.pos hj)) (k fun s l => (h s l).1)
      (k fun s l => (h s l).2), ← f.rat hj a fun _ => 1, a.const, Nat.cast_one, ratZ]
    --> ⊢ gainR g ((a.f fun s => ↑(Z (2 * s))) / a.f fun x => ↑(Z (2 * x + 1))) + 21 * ((↑E * a.f fun x => 1) / a.f fun x => ↑(Z (2 * x + 1))) ≤ gainR g ((a.f fun s => ↑(Z (2 * s))) / a.f fun s => ↑(Z (2 * s + 1))) + 21 * ↑E * ((a.f fun s => 1) / a.f fun s => ↑(Z (2 * s + 1)))
    linear_combination
  --> ⊢ ((S.m d).f fun a => gainR g (ratZ Z a) + 21 * ↑E * (2 ^ 30 / ↑kap * ∑ s ∈ range nS, ↑1 * _root_.rat j s a)) ≤ …
  · simp only [PF.add, PF.mul, PF.sum, Nat.cast_one, one_mul]
    --> ⊢ ((S.m d).f fun x => gainR g (ratZ Z x)) + 21 * ↑E * (2 ^ 30 / ↑kap * ∑ i ∈ range nS, (S.m d).f (_root_.rat j i)) ≤ ((S.m d).f fun x => gainR g (ratZ Z x)) + Numerics.fee j kap E
    grw [sum_le_sum fun s hs => S.wt d j hj s (mem_range.1 hs)]
    --> ⊢ … + 21 * ↑E * (2 ^ 30 / ↑kap * ∑ i ∈ range nS, 1 * (ps j * ↑(PW j i))) ≤ …
    simp only [Numerics.fee, PS, ← mul_sum]; push_cast; /-> ⊢ … + 21 * ↑E * (2 ^ 30 / ↑kap * (1 * (ps j * ∑ i ∈ range nS, ↑(PW j i)))) ≤ … + (22548578304 * ↑E * ps j * ∑ x ∈ range nS, ↑(PW j x)) / ↑kap -/ linear_combination

theorem Fine.dev {c : ℕ} (hc : 268435456 ≤ c) (a : Fn) : |psi (ratZ Z a) - psi (1073741824 / c)| ≤
    1 / 2 ^ 23 * (2 ^ 30 / kap * ∑ s ∈ range nS, devZ c (mw c (Z (2 * s))) (Z (2 * s + 1) / 4) * _root_.rat j s a) := by
  have c0 : 0 < c := by omega
  have u0 (s) (l : s < nS) : 0 < (c : ℝ) / 4294967296 * Z (2 * s) := by have := (f.2 s l).1; /-> this : 0 < Z (2 * s) -/ positivity
  have v0 (s) (l : s < nS) : 0 < (1 / 4 : ℝ) * Z (2 * s + 1) := by linarith [f.pos hj s l]
  grw [← f.rat hj]
  --> ⊢ … ≤ 1 / 2 ^ 23 * ((a.f fun s => …) / a.f fun s => ↑(Z (2 * s + 1)))
  have := a.psi_dev (t := 1073741824 / c) (by positivity) u0 v0 fun s l => devZ_ge (v := Z (2 * s + 1) / 4) c0 ⟨mw_le .., mw_ge ..⟩
    ⟨by grw [Nat.cast_div_le]; push_cast; linarith, by grw [← div_up]; push_cast; linarith⟩ (u0 s l) (v0 s l)
    (by grw [(f.2 s l).2.1, ← show 1 ≤ _ from (f.2 s l).1, ← hc]; /-> s : ℕ;  l : s < nS  ⊢ 1 / 4 * ↑(2 ^ 63) / (↑268435456 / 4294967296 * ↑1) ≤ 2 ^ 65 -/ norm_num)
  --> this : |psi (1073741824 / ↑c * ((a.f fun s => ↑c / 4294967296 * ↑(Z (2 * s))) / a.f fun s => 1 / 4 * ↑(Z (2 * s + 1)))) - psi (1073741824 / ↑c)| ≤ (a.f fun s => ↑(devZ c (mw c (Z (2 * s))) (Z (2 * s + 1) / 4)) / 2 ^ 25) / a.f fun s => 1 / 4 * ↑(Z (2 * s + 1))
  simp only [div_eq_inv_mul _ (2 ^ 25 : ℝ), a.mul] at this
  --> this : |psi (1073741824 / ↑c * ((↑c / 4294967296 * a.f fun x => ↑(Z (2 * x))) / (1 / 4 * a.f fun x => ↑(Z (2 * x + 1))))) - psi (1073741824 / ↑c)| ≤ ((2 ^ 25)⁻¹ * a.f fun x => ↑(devZ c (mw c (Z (2 * x))) (Z (2 * x + 1) / 4))) / (1 / 4 * a.f fun x => ↑(Z (2 * x + 1)))
  refine le_trans (le_of_eq ?_) (this.trans_eq (by ring))
  --> ⊢ … = |psi (1073741824 / ↑c * ((↑c / 4294967296 * a.f fun x => ↑(Z (2 * x))) / (1 / 4 * a.f fun x => ↑(Z (2 * x + 1))))) - psi (1073741824 / ↑c)|
  unfold ratZ; congr 3; /-> ⊢ ((a.f fun s => ↑(Z (2 * s))) / a.f fun s => ↑(Z (2 * s + 1))) = 1073741824 / ↑c * … -/ field

theorem Fine.mass {k} (S : Sys k) (d g) (c : ℝ) {q a b : ℕ} {w : ℝ} (ha : 268435456 ≤ a ∧ a < 4294967296) (hb : b < 2)
    (w0 : 0 ≤ w) (q0 : 0 < q) (h : devSum j a q Z < 1125899906842624) :
    w * pb b * ((S.m d).f (fun x => gainR g (ratZ Z (x.next k b))) - gain g c) ≤
      mass j w kap q (devSum j a q Z) b (psi (1073741824 / a)) c := by
  have := pb_pos b
  --> this : 0 < pb b
  have := ps_pos hj
  --> this : 0 < ps j
  have := f.1
  --> this : 0 < kap
  have p := (S.m d).mono fun x _ => (gainR_sub g ..).trans (f.dev hj ha.1 (x.next k b))
  --> p : ((S.m d).f fun x => gainR g (ratZ Z (PF.next k b x)) - gainR g (1073741824 / ↑a)) ≤ (S.m d).f fun x => 1 / 2 ^ 23 * (2 ^ 30 / ↑kap * ∑ s ∈ range nS, ↑(devZ a (mw a (Z (2 * s))) (Z (2 * s + 1) / 4)) * _root_.rat j s (PF.next k b x))
  simp only [PF.sub, S.const, PF.mul, PF.sum] at p
  --> p : ((S.m d).f fun x => gainR g (ratZ Z (PF.next k b x))) - gainR g (1073741824 / ↑a) ≤ 1 / 2 ^ 23 * (2 ^ 30 / ↑kap * ∑ x ∈ range nS, ↑(devZ a (mw a (Z (2 * x))) (Z (2 * x + 1) / 4)) * (S.m d).f fun x_1 => _root_.rat j x (PF.next k b x_1))
  rw [← sub_add_sub_cancel _ (gainR g (1073741824 / a)), mul_add]
  --> ⊢ w * pb b * (… - gainR g (1073741824 / ↑a)) + w * pb b * (gainR g (1073741824 / ↑a) - gain g c) ≤ …
  refine add_le_add ?_ ?_
  --> ⊢ … ≤ unit j w kap * ↑q * ↑((if b = 0 then devSum j a q Z / 33554432 - devSum j a q Z % 33554432 else devSum j a q Z % 33554432) + nS)
  · rw [unit, show huge = 2 ^ 85 by norm_num [huge]]
    --> ⊢ … ≤ w * ps j / ↑kap * 2 ^ 85 * ↑q * …
    grw [p, ← (devSum_ge ha h).2]
    --> ⊢ w * pb b * (1 / 2 ^ 23 * (2 ^ 30 / ↑kap * ∑ x ∈ range nS, ↑(devZ a (mw a (Z (2 * x))) (Z (2 * x + 1) / 4)) * (S.m d).f fun x_1 => _root_.rat j x (PF.next k b x_1))) ≤ w * ps j / ↑kap * 2 ^ 85 * ↑q * ∑ s ∈ range nS, ↑(half b (PP j s)) * ↑(devZ a (mw a (Z (2 * s))) (Z (2 * s + 1) / 4)) / ↑q / 2 ^ 48
    simp only [mul_sum]
    --> ⊢ ∑ i ∈ range nS, w * pb b * (1 / 2 ^ 23 * (2 ^ 30 / ↑kap * (↑(devZ a (mw a (Z (2 * i))) (Z (2 * i + 1) / 4)) * (S.m d).f fun x => _root_.rat j i (PF.next k b x)))) ≤ ∑ i ∈ range nS, w * ps j / ↑kap * 2 ^ 85 * ↑q * (↑(half b (PP j i)) * ↑(devZ a (mw a (Z (2 * i))) (Z (2 * i + 1) / 4)) / ↑q / 2 ^ 48)
    refine sum_le_sum fun s hs => ?_
    --> s : ℕ;  hs : s ∈ range nS
    --> ⊢ w * pb b * (1 / 2 ^ 23 * (2 ^ 30 / ↑kap * (↑(devZ a (mw a (Z (2 * s))) (Z (2 * s + 1) / 4)) * (S.m d).f fun x => _root_.rat j s (PF.next k b x)))) ≤ w * ps j / ↑kap * 2 ^ 85 * ↑q * (↑(half b (PP j s)) * ↑(devZ a (mw a (Z (2 * s))) (Z (2 * s + 1) / 4)) / ↑q / 2 ^ 48)
    rw [mem_range] at hs
    --> hs : s < nS
    have := pb_pos ((2 * j + b) % 2)
    --> this : 0 < pb ((2 * j + b) % 2)
    grw [(S.wt d).child zero_le_one k hj hb hs, ((fEdge _ (by omega)).2.2 s hs).2,
      show (1 : ℝ) / 1.000001 ≤ 1 by norm_num, show (2 * j + b) % 2 = b by omega, show (2 * j + b) / 2 = j by omega]
    --> ⊢ w * pb b * (1 / 2 ^ 23 * (2 ^ 30 / ↑kap * (… * (1 * (ps j * (2 ^ 30 / pb b * ↑(half b (PP j s)))))))) ≤ …
    apply le_of_eq; /-> ⊢ w * pb b * (1 / 2 ^ 23 * (2 ^ 30 / ↑kap * (↑(devZ a (mw a (Z (2 * s))) (Z (2 * s + 1) / 4)) * (1 * (ps j * (2 ^ 30 / pb b * ↑(half b (PP j s)))))))) = w * ps j / ↑kap * 2 ^ 85 * ↑q * (↑(half b (PP j s)) * ↑(devZ a (mw a (Z (2 * s))) (Z (2 * s + 1) / 4)) / ↑q / 2 ^ 48) -/ field
  --> ⊢ w * pb b * (gainR g (1073741824 / ↑a) - gain g c) ≤ w * pb b * |psi (1073741824 / ↑a) - c|
  · gcongr; unfold gainR gain; clear * -; /-> ⊢ ((if g = 0 then psi (1073741824 / ↑a) else -min (psi (1073741824 / ↑a)) 1) - if g = 0 then c else -min c 1) ≤ |psi (1073741824 / ↑a) - c| -/ grind
end

def Good (m : Av) (R : Rec) : Prop :=
  ∀ ⦃j kap E g Z⦄ ⦃u v : ℕ → ℝ⦄ t, j < nA → g < 2 → Env j kap Z →
    (∀ s < nS, Ap (Z (2 * s)) (u s) (E : ℕ) ∧ Ap (Z (2 * s + 1)) (v s) E) →
    KidOK g (fun w m l => R j w kap t m l E Z) (m.f (fun a => gainR g (a.f u / a.f v)) - gain g t)

def core (k kap G a q h : ℕ) (c : ℝ) (R : Rec) : Rec := fun j w _ t m l E Z d =>
  let A := curve (1073741824 / a)
  let r := mass j w kap q h 0 A A
  let s := mass j w kap q h 1 A c
  let sh g := shift g j w kap E t A c
  let al := room l (sh 0) (sh 1)
  let sub b x c := subN l b w x (stake l x r s al) al fun w m l =>
    R (nx (2 * j + b)) w (inherit G kap (2 * j + b)) c m l (7 * G + 1) (stepZ G k b Z)
  if ok l kap q h r s al = 0 then fin l al (sh 0) (sh 1) r s (sub 0 r A (part d 0)) (sub 1 s c (part d (1 - l))) else «stop» l m

omit H in
theorem weigh_eq {w} (w0 : 0 ≤ w) (j kap q h b a c mu) : weigh j w kap q h b a c mu = weight w b mu (mass j w kap q h b a c) := by
  rw [show mass j w kap q h b a c = w * mass j 1 kap q h b a c by unfold mass unit; ring, weigh, weight, weight]
  --> ⊢ (if 0 < w then 1 * pb b * mu / mass j 1 kap q h b a c else 0) = w * pb b * mu / (w * mass j 1 kap q h b a c)
  rcases w0.eq_or_lt with rfl | p
  --> w0 : 0 ≤ 0
  --> ⊢ (if 0 < 0 then 1 * pb b * mu / mass j 1 kap q h b a c else 0) = 0 * pb b * mu / (0 * mass j 1 kap q h b a c)
  · simp
  --> p : 0 < w
  · rw [if_pos p, one_mul, mul_assoc, mul_div_mul_left _ _ p.ne']

theorem body_eq (k i n0 n1 n2 n3 n4 n5 n6 n7 n8 R j w t m l E) {κ Z} (h : Env j κ Z) (w0 : 0 ≤ w) : ∃ kap G a q h c f,
    body k i n0 n1 n2 n3 n4 n5 n6 n7 n8 R j w κ t m l E Z =
      (fun d => relax f m (core k kap G a q h c R j (lever f w m) κ t m (if f = 0 then l else 0) E Z d)) ∧ (f ≠ 0 → 0 < l ∧ m < 1) ∧
      Env j kap Z ∧ (268435456 ≤ a ∧ a < 4294967296) ∧ h = devSum j a q Z ∧ 0 < G ∧ G ≤ 16 := by
  let y := if i % 3 = 1 ∧ κ < 2147483648 then chkSum j κ Z else 9223372036854775808 + 1
  let kap := boost κ (y / 65536)
  let cen b c := ∑ i ∈ range 64, signed (tw (128 * j + 64 * b + i)) (Z (ti i + c))
  let a := centre (cen 0 0) (cen 0 1)
  let p := guess j w kap m
  let x := devSum j a p Z
  let q := if x < 1125899906842624 then p else if devSum j a (256 * p) Z < 1125899906842624 then 256 * p else 65536 * min p 1099511627776
  refine ⟨kap, if y % 65536 = 0 ∧ kap < 134217728 then 16 else 1, a, q, if x < 1125899906842624 then x else devSum j a q Z,
    curve (1073741824 / centre (cen 1 0) (cen 1 1)), spill l m (i % 300) j w kap q (if x < 1125899906842624 then x else devSum j a q Z)
      E t (curve (1073741824 / a)) (curve (1073741824 / centre (cen 1 0) (cen 1 1))), ?_,
    fun h => (ite_ne_right_iff.1 h).1.imp_right And.left, h.boost (ite_eq_or_eq ..), by simp only [a, centre]; omega,
    by simp only [q]; split_ifs <;> rfl, by split_ifs <;> simp⟩
  have z (p q : Prop) (a b : ℕ) [Decidable (p ∧ zz0 = 1 ∧ q)] : (if p ∧ zz0 = 1 ∧ q then a else b) = b := by simp [zz0]
  unfold body
  simp only [↓z, fun f => weigh_eq (w := lever f w m) (ite_nonneg w0 (mul_nonneg (div_nonneg w0 (abs_nonneg _)) (by norm_num)))]
  rfl

theorem Good.body {k d R} {S : Sys k} (ih : Good (S.m d) R) (i n0 n1 n2 n3 n4 n5 n6 n7 n8) :
    Good (S.m (d + 1)) (body k i n0 n1 n2 n3 n4 n5 n6 n7 n8 R) := by
  intro j κ E g Z u v t hj hg he h w m l w0 hm
  --> j κ E g : ℕ;  Z : ℕ → ℕ;  u v : ℕ → ℝ;  t : ℝ;  hj : j < nA;  hg : g < 2;  he : Env j κ Z
  --> h : ∀ s < nS, Ap (Z (2 * s)) (u s) ↑E ∧ Ap (Z (2 * s + 1)) (v s) ↑E;  w m : ℝ;  l : ℕ;  w0 : 0 ≤ w
  --> hm : l ≠ 0 → w * (((S.m (d + 1)).f fun a => gainR g (a.f u / a.f v)) - gain g t) ≤ m ∧ m ≤ 1
  --> ⊢ Ub (fun d => dec l (half g ((fun w m l => _root_.body (↑k) i n0 n1 n2 n3 n4 n5 n6 n7 n8 R j w κ t m l E Z) w m l d))) (goalE l (w * (((S.m (d + 1)).f fun a => gainR g (a.f u / a.f v)) - gain g t)))
  obtain ⟨kap, G, a, q, _, c, F, e, hf, he, ha, rfl, G0, G1⟩ := body_eq k i n0 n1 n2 n3 n4 n5 n6 n7 n8 R j w t m l E he w0
  --> kap G a q : ℕ;  c : ℝ;  F : ℕ;  hf : F ≠ 0 → 0 < l ∧ m < 1;  he : Env j kap Z
  --> ha : 268435456 ≤ a ∧ a < 4294967296
  --> e : _root_.body (↑k) i n0 n1 n2 n3 n4 n5 n6 n7 n8 R j w κ t m l E Z = fun d => relax F m (core (↑k) kap G a q (devSum j a q Z) c R j (lever F w m) κ t m (if F = 0 then l else 0) E Z d)
  --> G0 : 0 < G;  G1 : G ≤ 16
  simp only [e]
  --> ⊢ Ub (fun d => dec l (half g (relax F m (core (↑k) kap G a q (devSum j a q Z) c R j (lever F w m) κ t m (if F = 0 then l else 0) E Z d)))) …
  refine relax_ok (K := fun w m l => core k kap G a q (devSum j a q Z) c R j w κ t m l E Z) hg hf w0 hm ?_
  --> ⊢ KidOK g (fun w m l => core (↑k) kap G a q (devSum j a q Z) c R j w κ t m l E Z) …
  clear e hf hm w0 w m l
  intro w m l w0 hm
  --> ⊢ Ub (fun d => dec l (half g (… w m l d))) (goalE l (w * …))
  simp only [core]
  split_ifs with o; swap
  --> o : ¬ok l kap q (devSum j a q Z) (mass j w kap q (devSum j a q Z) 0 (curve (1073741824 / ↑a)) (curve (1073741824 / ↑a))) (mass j w kap q (devSum j a q Z) 1 (curve (1073741824 / ↑a)) c) (room l (shift 0 j w kap E t (curve (1073741824 / ↑a)) c) (shift 1 j w kap E t (curve (1073741824 / ↑a)) c)) = 0
  --> ⊢ Ub (fun d => dec l (half g (stop l m))) …
  · exact stop_ok hg hm
  --> o : ok l kap q (devSum j a q Z) (mass j w kap q (devSum j a q Z) 0 (curve (1073741824 / ↑a)) (curve (1073741824 / ↑a))) (mass j w kap q (devSum j a q Z) 1 (curve (1073741824 / ↑a)) c) (room l (shift 0 j w kap E t (curve (1073741824 / ↑a)) c) (shift 1 j w kap E t (curve (1073741824 / ↑a)) c)) = 0
  --> ⊢ (long)
  obtain ⟨k0, q0, h1, o⟩ := (ite_ne_right_iff.1 (o.trans_ne zero_ne_one)).1
  --> k0 : 0 < kap;  q0 : 0 < q;  h1 : devSum j a q Z < 1125899906842624
  --> o : 0 < mass j w kap q (devSum j a q Z) 0 (curve (1073741824 / ↑a)) (curve (1073741824 / ↑a)) ∧ 0 < mass j w kap q (devSum j a q Z) 1 (curve (1073741824 / ↑a)) c ∧ (l = 0 ∨ (mass j w kap q (devSum j a q Z) 0 (curve (1073741824 / ↑a)) (curve (1073741824 / ↑a)) + mass j w kap q (devSum j a q Z) 1 (curve (1073741824 / ↑a)) c) * 65 < 64 * room l … …)
  --> ⊢ (long)
  have f : Fine j kap Z := ⟨k0, fun s l => ((devSum_ge ha h1).1 s l).imp_right fun h => ⟨h.le, he.get l⟩⟩
  have K (b) (hb : b < 2) (c) := ih c (gI.lt (2 * j + b) (by omega)) hg (he.step k hj hb G1)
    fun s hs => ⟨stepZ_ap G k Z hb hs two_pos, stepZ_ap G k Z hb hs one_lt_two⟩
  --> K : ∀ b < 2, ∀ (c : ℝ), KidOK g (fun w m l => R (nx (2 * j + b)) w (inherit G kap (2 * j + b)) c m l (7 * G + 1) (stepZ G (↑k) b Z)) (((S.m d).f fun a => gainR g ((a.f fun s => ↑G * TT (↑k) b (fun s => ↑(Z (2 * s + 0))) s) / a.f fun s => ↑G * TT (↑k) b (fun s => ↑(Z (2 * s + 1))) s)) - gain g c)
  --> ⊢ (long)
  simp only [PF.mul, mul_div_mul_left _ _ (by positivity : (G : ℝ) ≠ 0), add_zero] at K
  --> K : ∀ b < 2, ∀ (c : ℝ), KidOK g … (((S.m d).f fun a => gainR g (a.f (TT (↑k) b fun s => ↑(Z (2 * s))) / a.f (TT (↑k) b fun s => ↑(Z (2 * s + 1))))) - gain g c)
  --> ⊢ (long)
  refine (fin_ok (shift · j w kap E t (curve (1073741824 / a)) c) hg (K 0 two_pos _) (K 1 one_lt_two c) w0 fEnd.1.2.2.2
    (f.mass hj S d g _ ha two_pos w0 q0 h1) (f.mass hj S d g c ha one_lt_two w0 q0 h1) rfl o).congr (fun _ => rfl) ?_
  --> ⊢ goalE l (w * pb 0 * (((S.m d).f fun a => gainR g (a.f (TT (↑k) 0 fun s => ↑(Z (2 * s))) / a.f (TT (↑k) 0 fun s => ↑(Z (2 * s + 1))))) - gain g (curve (1073741824 / ↑a))) + w * pb 1 * (((S.m d).f fun a => gainR g (a.f (TT (↑k) 1 fun s => ↑(Z (2 * s))) / a.f (TT (↑k) 1 fun s => ↑(Z (2 * s + 1))))) - gain g c) + shift g j w kap E t (curve (1073741824 / ↑a)) c) ≤ goalE l …
  have mono {x y} (h : x ≤ y) : goalE l y ≤ goalE l x := by unfold goalE; /-> ⊢ (if l = 0 then rexp (-y) else 1 - y) ≤ if l = 0 then rexp (-x) else 1 - x -/ split_ifs <;> gcongr
  apply mono
  --> ⊢ w * … ≤ w * pb 0 * (((S.m d).f fun a => gainR g (a.f (TT (↑k) 0 fun s => ↑(Z (2 * s))) / a.f (TT (↑k) 0 fun s => ↑(Z (2 * s + 1))))) - gain g (curve (1073741824 / ↑a))) + w * pb 1 * (((S.m d).f fun a => gainR g (a.f (TT (↑k) 1 fun s => ↑(Z (2 * s))) / a.f (TT (↑k) 1 fun s => ↑(Z (2 * s + 1))))) - gain g c) + shift g j w kap E t (curve (1073741824 / ↑a)) c
  grw [f.fee hj S _ g h, S.succ]
  --> ⊢ w * ((S.m d).f (Op k fun a => gainR g (ratZ Z a)) + fee j kap E - gain g t) ≤ …
  unfold Op; simp only [PF.add, PF.mul, shift, pb, one_ne_zero, if_true, if_false, ratZ, PF.next]; linarith only

theorem edge_ok {k} (S : Sys k) {w e g} (w0 : 0 ≤ w) (he : e < 2 * nA) (hg : g < 2) :
    Ub (fun d => dec 0 (half g (edge k w e d))) (exp (-(w * (S.m depth).f fun a => gainR g (tE k e a)))) := by
  have (n i : ℕ) : Good (S.m n) (tower k n i) := by
    induction n generalizing i with
    --> ⊢ Good (S.m 0) (tower (↑k) 0 i)
    | zero => exact fun _ _ _ _ _ _ _ _ _ h _ _ _ _ _ _ => stop_ok h
    --> ih : ∀ (i : ℕ), Good (S.m n) (tower (↑k) n i)  ⊢ Good (S.m (n + 1)) (tower (↑k) (n + 1) i)
    | succ n ih => rw [tower]; /-> ⊢ Good (S.m (n + 1)) (body (↑k) i (9 * i + 22) (9 * i + 23) (9 * i + 24) (9 * i + 25) (9 * i + 26) (9 * i + 27) (9 * i + 28) (9 * i + 29) (9 * i + 30) (tower (↑k) n (i + 1))) -/ apply (ih _).body
  rw [edge_eq]
  --> ⊢ Ub (fun d => dec 0 (half g (tower (↑k) depth 0 (nx e) w (kr (nx e)) 0 (w * hint e) 0 (slop (↑k) e) (rootZ (↑k) e) d))) …
  have r (s) : rootZ k e (2 * s + 1) = V k (nx e) s := by simp [rootZ, show (2 * s + 1) / 2 = s by omega]
  refine (this depth 0 (u := uE k e) (v := fun s => V k (nx e) s) 0 (gI.lt e he) hg (fun s hs => ?_) (fun s hs => ⟨?_, ?_⟩)
    w _ 0 w0 (absurd rfl)).congr (fun _ => rfl) ?_
  --> s : ℕ;  hs : s < nS  ⊢ kr (nx e) * LO (nx e) s ≤ 1073741824 * rootZ (↑k) e (2 * s + 1)
  · have := (fLo0 _ (gI.lt e he) k k.2 s hs).2.1
    --> this : ml (kr (nx e)) (LO (nx e) s) < V (↑k) (nx e) s / 4
    rw [ml_eq, mw_eq] at this; rw [r]; /-> this : kr (nx e) * LO (nx e) s / 4294967296 < V (↑k) (nx e) s / 4  ⊢ kr (nx e) * LO (nx e) s ≤ 1073741824 * V (↑k) (nx e) s -/ omega
  --> s : ℕ;  hs : s < nS  ⊢ Ap (rootZ (↑k) e (2 * s)) (uE (↑k) e s) ↑(slop (↑k) e)
  · simpa [rootZ] using RU_ap k he hs
  --> s : ℕ;  hs : s < nS  ⊢ Ap (rootZ (↑k) e (2 * s + 1)) ↑(V (↑k) (nx e) s) ↑(slop (↑k) e)
  · simp [r, Ap]
  --> ⊢ goalE 0 (w * (((S.m depth).f fun a => gainR g (a.f (uE (↑k) e) / a.f fun s => ↑(V (↑k) (nx e) s))) - gain g 0)) ≤ rexp …
  · simp [tE, goalE, gain]

end

end

section -- U.Main


/-! Markov's inequality turns a passing draw into bounds on the dual function. -/
noncomputable section
open Real Finset Numerics Chance Filter

def evv (k g : ℕ) (d : Draw) : ℝ := ∏ e ∈ range (2 * nA), dec 0 (half g (edge k (lam k * fl e / tot) e (part d e)))
def estv (k g : ℕ) (d : Draw) : ℝ := (if g = 0 then lin k else -lin k) + err k - log (evv k g (part d k)) / lam k
def sidev (k : ℕ) (d : Draw) : ℝ := if cst 0 * (estv 0 1 d + estv k 0 d) + 20.724 ≤ 0 then
  (1 + ratio k) * estv 0 0 d + ratio k * estv k 1 d + 20.724 / cst 0 else 1

theorem score_eq (d) : score d = if ∀ k : ℕ, k < 3 → ∀ g : ℕ, g < 2 → 0 < evv k g (part d k) then max (sidev 1 d) (sidev 2 d) else 1 := rfl

variable [H : Fact Facts]

theorem passes_spec {d} (h : Passes d) : (∀ k < 3, ∀ g < 2, 0 < evv k g (part d k)) ∧ ∀ k < 3, k ≠ 0 →
    cst 0 * (estv 0 1 d + estv k 0 d) + 20.724 ≤ 0 ∧
    (1 + ratio k) * estv 0 0 d + ratio k * estv k 1 d + 20.724 / cst 0 ≤ cst 1 * log 2 := by
  have u : cst 1 * log 2 < 1 := by grw [fEnd.2.1]; /-> ⊢ 8399275692e-11 * log 2 < 1 -/ linarith [log_two_lt_d9]
  have k {p} [Decidable p] {x} (h : (if p then x else 1) ≤ cst 1 * log 2) : p ∧ x ≤ cst 1 * log 2 := by grind only
  replace h := h.1
  --> h : score d / log 2 ≤ cst 1
  rw [div_le_iff₀ (by positivity), score_eq] at h
  --> h : (if ∀ k < 3, ∀ g < 2, 0 < evv k g (part d k) then max (sidev 1 d) (sidev 2 d) else 1) ≤ cst 1 * log 2
  refine (k h).imp_right fun h l _ _ => k ?_
  --> h : max (sidev 1 d) (sidev 2 d) ≤ cst 1 * log 2;  l : ℕ;  x✝¹ : l < 3;  x✝ : l ≠ 0
  --> ⊢ (if cst 0 * (estv 0 1 d + estv l 0 d) + 20.724 ≤ 0 then (1 + ratio l) * estv 0 0 d + ratio l * estv l 1 d + 20.724 / cst 0 else 1) ≤ cst 1 * log 2
  obtain rfl | rfl : l = 1 ∨ l = 2 := by omega
  --> ⊢ (if cst 0 * (estv 0 1 d + estv 1 0 d) + 20.724 ≤ 0 then (1 + ratio 1) * estv 0 0 d + ratio 1 * estv 1 1 d + 20.724 / cst 0 else 1) ≤ cst 1 * log 2
  exacts [le_of_max_le_left h, le_of_max_le_right h]

theorem est_ok : ∀ᶠ N in atTop, ∀ (k : Fin 3), ∀ g < 2, ∀ a, 0 ≤ a → a ≤ lam k → ∃ f, Ub f (exp 0) ∧
    ∀ d, 0 < evv k g (part d k) → exp (a * (phi N k g - 0.0001 / cst 0 - estv k g d)) ≤ f (part d k) := by
  have c0 := fEnd.1.1
  --> c0 : 0 < cst 0
  refine eventually_all.2 fun k => ?_
  --> k : Fin 3
  --> ⊢ ∀ᶠ (x : ℕ) in atTop, ∀ g < 2, ∀ (a : ℝ), 0 ≤ a → a ≤ lam ↑k → ∃ f, Ub f (rexp 0) ∧ ∀ (d : Draw), 0 < evv (↑k) g (part d ↑k) → rexp (a * (phi x (↑k) g - 1e-4 / cst 0 - estv (↑k) g d)) ≤ f (part d ↑k)
  have l0 : 0 < lam k := by unfold lam; /-> ⊢ 0 < if ↑k = 0 then 2.001 * cst 0 else 1.001 * cst 0 -/ positivity
  filter_upwards [growth k depth (x := 0.0001 / cst 0) (by positivity)] with N ⟨S, h⟩ g hg a a0 a1
  --> N : ℕ;  S : Sys k
  --> h : ∀ (g : ℕ), phi N (↑k) g ≤ (if g = 0 then lin ↑k else -lin ↑k) + err ↑k + 1e-4 / cst 0 + (∑ e ∈ range (2 * nA), ↑(fl e) * (S.m depth).f fun a => gainR g (tE (↑k) e a)) / ↑tot
  --> g : ℕ;  hg : g < 2;  a : ℝ;  a0 : 0 ≤ a;  a1 : a ≤ lam ↑k
  --> ⊢ ∃ f, Ub f (rexp 0) ∧ ∀ (d : Draw), 0 < evv (↑k) g (part d ↑k) → rexp (a * (phi N (↑k) g - 1e-4 / cst 0 - estv (↑k) g d)) ≤ f (part d ↑k)
  have := Ub.prod (range (2 * nA)) fun e he => edge_ok S (w := lam k * fl e / tot) (by positivity) (mem_range.1 he) hg
  --> this : Ub (fun d => ∏ i ∈ range (2 * nA), dec 0 (half g (edge (↑k) (lam ↑k * ↑(fl i) / ↑tot) i (part d i)))) (∏ i ∈ range (2 * nA), rexp (-(lam ↑k * ↑(fl i) / ↑tot * (S.m depth).f fun a => gainR g (tE (↑k) i a))))
  simp only [← exp_sum, sum_neg_distrib, div_mul_eq_mul_div, mul_assoc, ← sum_div, ← mul_sum] at this
  --> this : Ub … (rexp (-((lam ↑k * ∑ i ∈ range (2 * nA), ↑(fl i) * …) / ↑tot)))
  specialize h g
  --> h : phi N (↑k) g ≤ (if g = 0 then lin ↑k else -lin ↑k) + err ↑k + 1e-4 / cst 0 + (∑ e ∈ range (2 * nA), ↑(fl e) * (S.m depth).f fun a => gainR g (tE (↑k) e a)) / ↑tot
  generalize ∑ _ ∈ _, (_ : ℝ) = x at this h
  --> x : ℝ;  this : Ub … (rexp (-(lam ↑k * x / ↑tot)))
  --> h : phi N (↑k) g ≤ (if g = 0 then lin ↑k else -lin ↑k) + err ↑k + 1e-4 / cst 0 + x / ↑tot
  refine ⟨_, ((Ub.rpow (f := evv k g) this (by positivity) ((div_le_one l0).2 a1)).smul (exp_pos (a * (x / tot))).le).congr
    (fun _ => rfl) ?_, fun d p => ?_⟩
  --> ⊢ rexp (-(lam ↑k * x / ↑tot) * (a / lam ↑k)) * rexp (a * (x / ↑tot)) ≤ rexp 0
  · rw [← exp_add, exp_le_exp]; apply le_of_eq; /-> ⊢ -(lam ↑k * x / ↑tot) * (a / lam ↑k) + a * (x / ↑tot) = 0 -/ field
  --> d : Draw;  p : 0 < evv (↑k) g (part d ↑k)
  --> ⊢ … ≤ evv (↑k) g (part d ↑k) ^ (a / lam ↑k) * rexp (a * (x / ↑tot))
  · grw [rpow_def_of_pos p, ← exp_add, exp_le_exp, h, estv]; /-> ⊢ a * ((if g = 0 then lin ↑k else -lin ↑k) + err ↑k + 1e-4 / cst 0 + x / ↑tot - 1e-4 / cst 0 - ((if g = 0 then lin ↑k else -lin ↑k) + err ↑k - log (evv (↑k) g (part d ↑k)) / lam ↑k)) ≤ log (evv (↑k) g (part d ↑k)) * (a / lam ↑k) + a * (x / ↑tot) -/ linear_combination

theorem phi_ok : ∀ᶠ N in atTop, ∀ k < 3, k ≠ 0 → 0 ≤ ratio k → ratio k ≤ 1.001 →
    phi N k 0 ≤ phi N 0 0 ∧ (1 + ratio k) * phi N 0 0 - ratio k * phi N k 0 ≤ cst 1 * log 2 := by
  filter_upwards [est_ok] with N h k k3 k0 r0 r1
  --> N : ℕ
  --> h : ∀ (k : Fin 3), ∀ g < 2, ∀ (a : ℝ), 0 ≤ a → a ≤ lam ↑k → ∃ f, Ub f (rexp 0) ∧ ∀ (d : Draw), 0 < evv (↑k) g (part d ↑k) → rexp (a * (phi N (↑k) g - 1e-4 / cst 0 - estv (↑k) g d)) ≤ f (part d ↑k)
  --> k : ℕ;  k3 : k < 3;  k0 : k ≠ 0;  r0 : 0 ≤ ratio k;  r1 : ratio k ≤ 1.001
  have c0 := fEnd.1.1
  --> c0 : 0 < cst 0
  have key (g) (hg : g < 2) (a b : ℝ) (a0 : 0 ≤ a) (b0 : 0 ≤ b) (a1 : a ≤ 2.001) (b1 : b ≤ 1.001) : ∃ d, Passes d ∧
      cst 0 * (a * (phi N 0 g - estv 0 g d) + b * (phi N k (1 - g) - estv k (1 - g) d)) ≤ 20.724 := by
    obtain ⟨u, hu, p⟩ := h ⟨0, by simp⟩ g hg (a * cst 0) (by positivity) (by simpa [lam, c0])
    --> u : Draw → ℝ;  hu : Ub u (rexp 0)
    --> p : ∀ (d : Draw), 0 < evv (↑⟨0, ⋯⟩) g (part d ↑⟨0, ⋯⟩) → rexp (a * cst 0 * (phi N (↑⟨0, ⋯⟩) g - 1e-4 / cst 0 - estv (↑⟨0, ⋯⟩) g d)) ≤ u (part d ↑⟨0, ⋯⟩)
    obtain ⟨v, hv, q⟩ := h ⟨k, k3⟩ (1 - g) (by omega) (b * cst 0) (by positivity) (by simpa [lam, c0, k0])
    --> v : Draw → ℝ;  hv : Ub v (rexp 0)
    --> q : ∀ (d : Draw), 0 < evv (↑⟨k, k3⟩) (1 - g) (part d ↑⟨k, k3⟩) → rexp (b * cst 0 * (phi N (↑⟨k, k3⟩) (1 - g) - 1e-4 / cst 0 - estv (↑⟨k, k3⟩) (1 - g) d)) ≤ v (part d ↑⟨k, k3⟩)
    obtain ⟨d, s, l⟩ := ((hu.pair hv 0 k k0.symm).congr (n := exp 0) (fun _ => rfl) (by simp)).markov
      (exp_tiny.trans fEnd.2.2.1)
    --> d : Draw;  s : d ∈ {d | Passes d};  l : u (part d 0) * v (part d k) < rexp (0 + 20.7235)
    have z := (passes_spec s).1
    --> z : ∀ k < 3, ∀ g < 2, 0 < evv k g (part d k)
    replace l := (mul_le_mul (p d (z 0 (by simp) g hg)) (q d (z k k3 _ (by omega))) (exp_pos _).le (hu.nn _)).trans_lt l
    --> l : rexp (a * cst 0 * (phi N (↑⟨0, ⋯⟩) g - 1e-4 / cst 0 - estv (↑⟨0, ⋯⟩) g d)) * rexp (b * cst 0 * (phi N (↑⟨k, k3⟩) (1 - g) - 1e-4 / cst 0 - estv (↑⟨k, k3⟩) (1 - g) d)) < rexp (0 + 20.7235)
    simp only [← exp_add, exp_lt_exp] at l
    --> l : a * cst 0 * (phi N 0 g - 1e-4 / cst 0 - estv 0 g d) + b * cst 0 * (phi N k (1 - g) - 1e-4 / cst 0 - estv k (1 - g) d) < 0 + 20.7235
    field_simp at l
    --> l : a * (cst 0 * phi N 0 g - 1e-4 - cst 0 * estv 0 g d) + b * (cst 0 * phi N k (1 - g) - 1e-4 - cst 0 * estv k (1 - g) d) < 0 + 20.7235
    exact ⟨d, s, by linarith⟩
  have e (k) : phi N k 1 = -phi N k 0 := by simp [phi]
  constructor <;> refine le_of_mul_le_mul_left ?_ c0
  --> ⊢ cst 0 * phi N k 0 ≤ cst 0 * phi N 0 0
  · obtain ⟨d, s, l⟩ := key 1 (by simp) 1 1 (by simp) (by simp) (by norm_num) (by norm_num)
    --> d : Draw;  s : Passes d
    --> l : cst 0 * (1 * (phi N 0 1 - estv 0 1 d) + 1 * (phi N k (1 - 1) - estv k (1 - 1) d)) ≤ 20.724
    simp only [e, Nat.sub_self] at l; /-> l : cst 0 * (1 * (-phi N 0 0 - estv 0 1 d) + 1 * (phi N k 0 - estv k 0 d)) ≤ 20.724 -/ linarith [((passes_spec s).2 k k3 k0).1]
  --> ⊢ cst 0 * ((1 + ratio k) * phi N 0 0 - ratio k * phi N k 0) ≤ cst 0 * (cst 1 * log 2)
  · obtain ⟨d, s, l⟩ := key 0 (by simp) (1 + ratio k) _ (by linarith) r0 (by linarith) r1
    --> d : Draw;  s : Passes d
    --> l : cst 0 * ((1 + ratio k) * (phi N 0 0 - estv 0 0 d) + ratio k * (phi N k (1 - 0) - estv k (1 - 0) d)) ≤ 20.724
    grw [← ((passes_spec s).2 k k3 k0).2, mul_add, mul_div_cancel₀ _ c0.ne']
    --> ⊢ … ≤ cst 0 * ((1 + ratio k) * estv 0 0 d + ratio k * estv k 1 d) + 20.724
    simp only [Nat.sub_zero, e] at l; /-> l : cst 0 * ((1 + ratio k) * (phi N 0 0 - estv 0 0 d) + ratio k * (-phi N k 0 - estv k 1 d)) ≤ 20.724 -/ linarith

theorem upper_ok : value ≤ cst 1 := by
  refine limsup_le_of_le (isCoboundedUnder_le_of_le _ fun n => div_nonneg (blockRate_nonneg n) (by positivity)) ?_
  --> ⊢ ∀ᶠ (n : ℕ) in atTop, Problem.blockRate n / (↑n + 1) ≤ cst 1
  filter_upwards [phi_ok] with N h
  --> N : ℕ
  --> h : ∀ k < 3, k ≠ 0 → 0 ≤ ratio k → ratio k ≤ 1.001 → phi N k 0 ≤ phi N 0 0 ∧ (1 + ratio k) * phi N 0 0 - ratio k * phi N k 0 ≤ cst 1 * log 2
  --> ⊢ Problem.blockRate N / (↑N + 1) ≤ cst 1
  have ab : log (Bk 1) < log (Bk 0) := log_lt_log (Bk_pos 1) (by unfold Bk; gcongr; /-> ⊢ bet 1 < bet 0 -/ exact fBas.2.2.2.1)
  have bc : log (Bk 0) < log (Bk 2) := log_lt_log (Bk_pos 0) (by unfold Bk; gcongr; /-> ⊢ bet 0 < bet 2 -/ exact fBas.2.2.2.2.1)
  have r (k) : ratio k = (log (Bk (3 - k)) - log (Bk 0)) / (log (Bk 0) - log (Bk k)) := rfl
  have p := h 1 (by simp) (by simp) (div_nonneg (sub_nonneg.2 bc.le) (sub_nonneg.2 ab.le)) fEnd.1.2.1
  --> p : phi N 1 0 ≤ phi N 0 0 ∧ (1 + ratio 1) * phi N 0 0 - ratio 1 * phi N 1 0 ≤ cst 1 * log 2
  have q := h 2 (by simp) (by simp) (div_nonneg_of_nonpos (sub_nonpos.2 ab.le) (sub_nonpos.2 bc.le)) fEnd.1.2.2.1
  --> q : phi N 2 0 ≤ phi N 0 0 ∧ (1 + ratio 2) * phi N 0 0 - ratio 2 * phi N 2 0 ≤ cst 1 * log 2
  have n : (0 : ℝ) < N + 1 := by positivity
  simp only [phi, if_true, one_mul, ← mul_div_assoc, ← sub_div, div_le_iff₀ n, div_mul_cancel₀ _ n.ne', r, Nat.reduceSub] at p q
  --> p : Phi (QQ N) (log (Bk 1)) ≤ Phi (QQ N) (log (Bk 0)) ∧ (1 + (log (Bk 2) - log (Bk 0)) / (log (Bk 0) - log (Bk 1))) * Phi (QQ N) (log (Bk 0)) - (log (Bk 2) - log (Bk 0)) / (log (Bk 0) - log (Bk 1)) * Phi (QQ N) (log (Bk 1)) ≤ cst 1 * log 2 * (↑N + 1)
  --> q : Phi (QQ N) (log (Bk 2)) ≤ Phi (QQ N) (log (Bk 0)) ∧ (1 + (log (Bk 1) - log (Bk 0)) / (log (Bk 0) - log (Bk 2))) * Phi (QQ N) (log (Bk 0)) - (log (Bk 1) - log (Bk 0)) / (log (Bk 0) - log (Bk 2)) * Phi (QQ N) (log (Bk 2)) ≤ cst 1 * log 2 * (↑N + 1)
  rw [div_le_iff₀ n]
  --> ⊢ Problem.blockRate N ≤ cst 1 * (↑N + 1)
  exact le_of_mul_le_mul_right (base_bound (QQ_mem N) ab bc p.1 q.1 (by linarith [p.2]) (by linarith [q.2])) (by positivity)

end

theorem main : Facts → Upper (0.08399275692) :=
  fun h => have := Fact.mk h; upper_ok.trans fEnd.2.1

end
```
